# Relativistic Fe²³⁺: bounds proved in Lean

## Problem

I want rigorous lower and upper bounds on the ground-state energy of the iron ion Fe²³⁺ with relativistic kinetic energy, in hartree. Each electron's p²/2 becomes √(c²p² + c⁴) − c², with c = 137.036, as in the model of Chandrasekhar and Herbst. Otherwise the Hamiltonian is the nonrelativistic Coulomb one, with a fixed point nucleus.

## Result

The exact value is between -762.6709079 and -762.670902385. The bounds differ by 7.2e-9 of the size of the lower one.

## The claim in Lean 4

```lean
import Mathlib

open MeasureTheory

abbrev Space := EuclideanSpace ℝ (Fin 3)

/-- `N` quantum particles: their masses, their potential energy, and a condition on their wave function. -/
structure Particles (N : ℕ) where
  mass : Fin N → ℝ
  potential : (Fin N → Space) → ℝ
  Allowed : ((Fin N → Space) → ℝ) → Prop

def Particles.IsState {N : ℕ} (S : Particles N) (ψ : (Fin N → Space) → ℝ) : Prop :=
  ContDiff ℝ (⊤ : ℕ∞) ψ ∧ HasCompactSupport ψ ∧ S.Allowed ψ ∧ ∫ x, ψ x ^ 2 = 1

noncomputable def kinetic {N : ℕ} (mass : Fin N → ℝ) (ψ : (Fin N → Space) → ℝ)
    (x : Fin N → Space) : ℝ :=
  ∑ i, ∑ k, fderiv ℝ ψ x (Pi.single i (EuclideanSpace.single k 1)) ^ 2 / (2 * mass i)

noncomputable def Particles.energy {N : ℕ} (S : Particles N) (ψ : (Fin N → Space) → ℝ) : ℝ :=
  ∫ x, (kinetic S.mass ψ x + S.potential x * ψ x ^ 2)

noncomputable def Particles.groundEnergy {N : ℕ} (S : Particles N) : ℝ :=
  sInf (S.energy '' {ψ | S.IsState ψ})

/-- The Pauli principle for electrons, of which the first `up` have spin up and the rest spin down. -/
def Pauli {N : ℕ} (up : ℕ) (ψ : (Fin N → Space) → ℝ) : Prop :=
  ∀ i j : Fin N, i ≠ j → (i.val < up ↔ j.val < up) → ∀ x, ψ (x ∘ Equiv.swap i j) = -ψ x

/-- The Coulomb energy of electrons at `x`, among nuclei given as (charge, position). -/
noncomputable def coulomb {N : ℕ} (nuclei : List (ℝ × Space)) (x : Fin N → Space) : ℝ :=
  ∑ i, ((∑ j ∈ Finset.Iio i, 1 / ‖x i - x j‖) - (nuclei.map fun n => n.1 / ‖x i - n.2‖).sum)

/-- The Coulomb repulsion of the nuclei, with each pair counted once. -/
noncomputable def nuclearRepulsion : List (ℝ × Space) → ℝ
  | [] => 0
  | n :: rest => (rest.map fun m => n.1 * m.1 / ‖n.2 - m.2‖).sum + nuclearRepulsion rest

/-- `N` electrons, `up` of them with spin up, among fixed nuclei. -/
noncomputable def molecule (N up : ℕ) (nuclei : List (ℝ × Space)) : Particles N where
  mass _ := 1
  potential x := coulomb nuclei x + nuclearRepulsion nuclei
  Allowed := Pauli up

/-- The same particles, with a further condition on their wave function. -/
def Particles.restrict {N : ℕ} (S : Particles N) (P : ((Fin N → Space) → ℝ) → Prop) : Particles N :=
  { S with Allowed := fun ψ => S.Allowed ψ ∧ P ψ }

/-- The same particles, with `V` added to their potential energy. -/
def Particles.perturb {N : ℕ} (S : Particles N) (V : (Fin N → Space) → ℝ) : Particles N :=
  { S with potential := fun x => S.potential x + V x }

/-- The energy levels, by the min-max principle. They are counted from 0, with multiplicity. -/
noncomputable def Particles.level {N : ℕ} (S : Particles N) (k : ℕ) : ℝ :=
  sInf {E | ∃ ψ : Fin (k + 1) → (Fin N → Space) → ℝ, ∀ c : Fin (k + 1) → ℝ, ∑ a, c a ^ 2 = 1 →
    S.IsState (∑ a, c a • ψ a) ∧ S.energy (∑ a, c a • ψ a) ≤ E}

noncomputable def mean {N : ℕ} (f ψ : (Fin N → Space) → ℝ) : ℝ :=
  ∫ x, f x * ψ x ^ 2

/-- The value of `A` in the ground state, or its least value if there are several: the lower limit of
`A ψ` as the energy of `ψ` tends to the lowest. -/
noncomputable def Particles.groundValue {N : ℕ} (S : Particles N) (A : ((Fin N → Space) → ℝ) → ℝ) : ℝ :=
  sSup {a | ∃ ε > 0, ∀ ψ, S.IsState ψ → S.energy ψ ≤ S.groundEnergy + ε → a ≤ A ψ}

/-- The probability density of the particles' momenta. -/
noncomputable def densityOfMomenta {N : ℕ} (ψ : (Fin N → Space) → ℝ) (p : Fin N → Space) : ℝ :=
  ‖∫ x : Fin N → Space, Complex.exp (-Complex.I * (∑ i, inner ℝ (p i) (x i) : ℝ)) * (ψ x : ℂ)‖ ^ 2 /
    (2 * Real.pi) ^ (3 * N)

/-- The lowest energy with relativistic kinetic energy, less the rest energy. `c` is the speed of light. -/
noncomputable def Particles.relativisticEnergy {N : ℕ} (S : Particles N) (c : ℝ) : ℝ :=
  sInf ((fun ψ => mean S.potential ψ + ∫ p : Fin N → Space,
    (∑ i, (√(c ^ 2 * ‖p i‖ ^ 2 + S.mass i ^ 2 * c ^ 4) - S.mass i * c ^ 2)) * densityOfMomenta ψ p) ''
    {ψ | S.IsState ψ})

noncomputable def nuclei : List (ℝ × Space) :=
  [(26, !₂[0, 0, 0])]

noncomputable def quantity : ℝ :=
  (molecule 3 2 nuclei).relativisticEnergy 137.036

def Claim (bound : ℝ) : Prop :=
  bound ≤ quantity
```

## Numerical facts

These assertions were checked in ball arithmetic. The proof assumes them, as the proposition `Facts` about exact real numbers, with their definitions in the namespace `Numerics`. A body of `...` stands for an array in the certificate.

```python
bits = 128
# Gaussians are exp(-a r^2 / 2) throughout.
c = 137.036
c2 = c*c
sp = sqrt(2*pi)
def pw(d: Real) -> Real:
    return 1/(d*sqrt(d))
def gx(s: Real, x: Real) -> Real:
    return exp(-(s/2)*x)
def tw(i: Nat, j: Nat) -> Real:
    return 1 if j == i else 2

# ---- increasing functions of x = p^2
def nf(k: Nat) -> Nat: ...
def fc(k: Nat, j: Nat, a: Nat) -> Real: ...
def ue(k: Nat, a: Nat) -> Real: ...
def ff(k: Nat, x: Real) -> Real:
    return sum(fc(k,j,0)*((1-gx(fc(k,j,1),x))*(1-gx(fc(k,j,2),x))) for j in range(nf(k)))
def uu(k: Nat, x: Real) -> Real:
    return ue(k,0)+ue(k,1)*x+ue(k,2)*x**2+ff(k,x)
assert all(all(0 <= fc(k,j,a) for j in range(nf(k)) for a in range(3)) and all(0 <= ue(k,a) for a in range(3)) for k in range(6))

# ---- three approximations of c sqrt(c^2+x) by sums of exponentials, checked by Taylor's theorem
def nn(q: Nat) -> Nat: ...
def nd(q: Nat, l: Nat, a: Nat) -> Real: ...
def tn(q: Nat) -> Nat: ...
def tm(q: Nat) -> Nat: ...
def tr(q: Nat) -> Real: ...
def nc(q: Nat) -> Real: ...
@table(3, nn(0))
def ns(q: Nat, l: Nat) -> Real:
    return 150/c2*exp(-(nc(0)*l)) if q == 0 else nd(q,l,0)
@table(3, nn(0))
def nw(q: Nat, l: Nat) -> Real:
    return c*nc(0)*sqrt(ns(0,l))/sp*gx(ns(0,l),c2) if q == 0 else nd(q,l,1)
@table(3)
def n0(q: Nat) -> Real:
    return 0 if q == 0 else c2+nc(q)-sum(nw(q,l) for l in range(nn(q)))
def tj(q: Nat) -> Nat:
    return 1 if q == 0 else 0
@table(3, 40, nn(0))
def tp(q: Nat, n: Nat, l: Nat) -> Real:
    return nw(q,l)*(-(ns(q,l)/2))**n
def dsq(j: Nat, n: Nat, y: Real) -> Real:
    return c*prod(1/2-real(j)-k for k in range(n))*(sqrt(y)/y**(n+j))
def taylor(q: Nat, x: Real, z: Real) -> Real:
    @table(nn(q))
    def e(l: Nat) -> Real:
        return gx(ns(q,l),x)
    m = tm(q)+1
    return sum(abs((n0(q) if n == 0 else 0)+sum(tp(q,n,l)*e(l) for l in range(nn(q)))-dsq(tj(q),n,c2+x))*(z-x)**n/factorial(n) for n in range(m)) + (sum(abs(tp(q,m,l))*e(l) for l in range(nn(q)))+abs(dsq(tj(q),m,c2+x)))*(z-x)**m/factorial(m)
def grid(a: Real, r: Real, k: Nat) -> Real:
    return a*abs(r**k-1)
def ttail(q: Nat, x: Real) -> Real:
    return (abs(n0(q))+sum(abs(nw(q,l))*gx(ns(q,l),x) for l in range(nn(q))))/(c2+x)**(1-tj(q))+c/sqrt(c2+x)
assert all(0 < ns(q,l) for q in range(3) for l in range(nn(q)))
assert all(all(((c2+grid(c2,tr(q),k+1))**tj(q)*taylor(q,grid(c2,tr(q),k),grid(c2,tr(q),k+1)))**2 <= uu(2*q,grid(c2,tr(q),k))*uu(2*q+1,grid(c2,tr(q),k)) for k in range(tn(q))) and (c2 <= grid(c2,tr(q),tn(q)) and 4*ttail(q,grid(c2,tr(q),tn(q)))**2 <= ue(2*q,0)*ue(2*q+1,2)+ue(2*q,1)*ue(2*q+1,1)) for q in range(3))

# ---- orbitals 1s, 2s, 2p. Groups: 0 odd sector, 1 even sector, 2 reference, 3 and 4 short fits of the reference
def no(g: Nat) -> Nat: ...
def ea(g: Nat, i: Nat) -> Real: ...
def raw(g: Nat, m: Nat, i: Nat) -> Real: ...
def oe(g: Nat, m: Nat) -> Real: ...
def dl(g: Nat) -> Real: ...
def fs() -> Real: ...
def fam(g: Nat) -> Nat:
    return 4 if g == 1 else 0
def mom(n: Nat, a: Real) -> Real:
    return sp**3/sqrt(a) if n == 0 else (2*sp**2/a if n == 1 else (real(n-2)+1)/a*mom(n-2,a))
def ml(l: Nat, k: Nat, a: Real) -> Real:
    return mom(k+2*l,a)/3**l
def dn(i: Nat, j: Nat, a: Real, b: Real) -> Real:
    return a if j == i else a+b
def rs(g: Nat, u: Nat, v: Nat, l: Nat) -> Real:
    return sum(dn(i,j,raw(g,u,i)*raw(g,v,j),raw(g,u,j)*raw(g,v,i))*ml(l,2,ea(g,i)+ea(g,j)) for i in range(no(g)) for j in range(i+1))
@table(5, 4)
def nr(g: Nat, m: Nat) -> Real:
    return rs(g,0,0,0) if m == 0 else (rs(g,1,1,0)-rs(g,0,1,0)**2/rs(g,0,0,0) if m == 1 else (rs(g,2,2,1) if m == 2 else rs(g,0,1,0)/rs(g,0,0,0)))
def c0(g: Nat, m: Nat, i: Nat) -> Real:
    return 1/sqrt(nr(g,m))*(raw(g,1,i)-nr(g,3)*raw(g,0,i) if m == 1 else raw(g,m,i))
@table(5, 4, 3, no(2))
def co(g: Nat, t: Nat, m: Nat, i: Nat) -> Real:
    return c0(g,m,i) if t == 0 else (raw(g,3+m,i) if t == 1 else (raw(g,6+m,i) if t == 2 else 26*raw(g,3+m,i)+raw(g,6+m,i)+(oe(g,m)+c2)*c0(g,m,i)))
def px(g: Nat, s: Nat, u: Nat, t: Nat, v: Nat, l: Nat, k: Nat) -> Real:
    return sum(dn(i,j,co(g,s,u,i)*co(g,t,v,j),co(g,s,u,j)*co(g,t,v,i))*ml(l,k,ea(g,i)+ea(g,j)) for i in range(no(g)) for j in range(i+1))
def mf(k: Nat, l: Nat, a: Real) -> Real:
    return sum(fc(k,j,0)*(ml(l,2,a)-ml(l,2,a+fc(k,j,1))-ml(l,2,a+fc(k,j,2))+ml(l,2,a+(fc(k,j,1)+fc(k,j,2)))) for j in range(nf(k)))
def mff(k: Nat, l: Nat, a: Real) -> Real:
    return sum(fc(k,j,0)*(mf(k,l,a)-mf(k,l,a+fc(k,j,1))-mf(k,l,a+fc(k,j,2))+mf(k,l,a+(fc(k,j,1)+fc(k,j,2)))) for j in range(nf(k)))
def mu(k: Nat, l: Nat, a: Real) -> Real:
    return ue(k,0)*ml(l,2,a)+ue(k,1)*ml(l,4,a)+ue(k,2)*ml(l,6,a)+mf(k,l,a)
def mt1(l: Nat, b: Real) -> Real:
    return (c2*b+real(3+2*l))/(b**(l+2)*sqrt(b))
def mo(g: Nat, k: Nat, l: Nat, a: Real) -> Real:
    return ml(l,2,a) if k == 0 else (ml(l,4,a) if k == 1 else (mf(fam(g),l,a) if k == 2 else (mff(fam(g),l,a) if k == 3 else (mu(0,l,a) if k == 4 else (mu(1,l,a) if k == 5 else sp**3*sum(nw(0,j)*mt1(l,a+ns(0,j)) for j in range(nn(0))))))))
def pm(g: Nat, m: Nat, s: Nat, t: Nat, l: Nat, k: Nat) -> Real:
    def h(u: Nat, i: Nat) -> Real:
        return co(g,u,m,i)*(pw(ea(g,i))/ea(g,i)**l)
    return sum(dn(i,j,h(s,i)*h(t,j),h(s,j)*h(t,i))*mo(g,k,l,1/ea(g,i)+1/ea(g,j)) for i in range(no(g)) for j in range(i+1))
def res(g: Nat, m: Nat, l: Nat) -> Real:
    return sqrt(c2*(c2*pm(g,m,0,0,l,0)+pm(g,m,0,0,l,1))-2*pm(g,m,0,3,l,6)+pm(g,m,3,3,l,0)+pm(g,m,0,0,l,5)+pm(g,m,3,3,l,4)) + sqrt(fs()**2*pm(g,m,0,0,l,3)-2*fs()*pm(g,m,0,2,l,2)+pm(g,m,2,2,l,0)) + 26*sqrt(px(g,0,m,0,m,l,0)-2*px(g,0,m,1,m,l,1)+px(g,1,m,1,m,l,2))
assert nf(0) == 0 and (1 <= fs() and (ue(4,1) == 0 and ue(4,2) == 0))
assert all(0 < ea(g,i) for g in range(5) for i in range(no(g))) and all(0 < nr(g,m) for g in range(5) for m in range(3))
assert all(show(res(g,m,m//2)) <= dl(g) for g in range(3) for m in range(3-g//2))
def ov(g: Nat, m: Nat) -> Real:
    return sum(co(2,0,m,i)*co(g,0,m,j)*ml(0,2,ea(2,i)+ea(g,j)) for i in range(no(2)) for j in range(no(g)))
assert all(pm(g+2,m,0,0,0,1) <= 900 for g in range(3) for m in range(2)) and (all(show(2-2*ov(g+3,m)) <= dl(g+3)**2 for g in range(2) for m in range(2)) and all(0 <= dl(g) for g in range(5)))
def jj(g: Nat, k: Nat, u: Nat, v: Nat, s: Nat, t: Nat) -> Real:
    @table(no(g), no(g))
    def d(i: Nat, j: Nat) -> Real:
        return dn(i,j,co(g,0,s,i)*co(g,0,t,j),co(g,0,s,j)*co(g,0,t,i))*pw(ea(g,i)+ea(g,j))
    @table(no(g), no(g))
    def b(i: Nat, j: Nat) -> Real:
        return 1/(ea(g,i)+ea(g,j))
    return sum(dn(i,j,co(g,0,u,i)*co(g,0,v,j),co(g,0,u,j)*co(g,0,v,i))*(pw(ea(g,i)+ea(g,j))*(2*sp**5 if k == 1 else sp**6)*sum(d(p,q)/(sqrt(b(i,j)+b(p,q)) if k == 1 else b(i,j)+b(p,q)) for p in range(no(g)) for q in range(p+1))) for i in range(no(g)) for j in range(i+1))

# ---- at most five one-electron levels lie below rho; the coarse bounds in the two sectors
def cp(g: Nat, a: Nat) -> Real: ...
def cn() -> Nat: ...
def cr() -> Real: ...
def rho(g: Nat) -> Real: ...
def nu(g: Nat) -> Real: ...
def vb(g: Nat) -> Real: ...
def E() -> Real: ...
def mus(k: Nat) -> Real: ...
def th() -> Real: ...
def cnt(g: Nat, x: Real, z: Real) -> Real:
    return 26*((cp(g,2)/(cp(g,2)+x))**2*((z+cp(g,0)**2)/(6*cp(g,0))+4*cp(g,1)*z)+(1-cp(g,2)/(cp(g,2)+z))**2*(1/cp(g,1)+2*sqrt(z)))+rho(g)+fs()*ff(fam(g),z)-(c*sqrt(c2+x)-c2)
assert all(all(0 < cp(g,a) for a in range(3)) and (all(cnt(g,grid(300,cr(),k),grid(300,cr(),k+1)) <= 0 for k in range(cn())) and 26*(cp(g,0)/6+cp(g,2)*(1/(6*cp(g,0))+4*cp(g,1))+1/cp(g,1))+rho(g)+fs()*sum(fc(fam(g),j,0) for j in range(nf(fam(g))))+c2 <= 85*sqrt(grid(300,cr(),cn()))) for g in range(2))
gap = mus(0)+mus(1)+mus(2)+3*ue(4,0)
@table(2)
def j1(g: Nat) -> Real:
    return jj(g,1,0,0,0,0)
def lev(g: Nat) -> Real:
    return E() if g == 0 else E()+gap
def kap(g: Nat) -> Real:
    return 1 if g == 0 else 1-th()
assert all((oe(g,0) <= oe(g,1) and (oe(g,1) <= oe(g,2) and oe(g,2) < rho(g)-5*dl(g))) and (0 < nu(g) and (vb(g)*nu(g) <= j1(g)*nu(g)-(jj(g,0,0,0,0,0)-j1(g)**2) and (lev(g) <= oe(g,0)+2*oe(g,1)-15*dl(g)-kap(g)*nu(g) and lev(g) <= 2*oe(g,0)+rho(g)-20*dl(g)+kap(g)*vb(g)))) for g in range(2))
RR = px(0,0,2,0,2,1,3)+px(0,0,2,0,2,1,1)*px(0,0,0,0,0,0,4)/2
QQ = 0.22+(px(0,0,0,0,0,0,4)+px(0,0,2,0,2,1,4)+2*px(0,0,0,0,2,1,2)**2)/0.22
assert 0 < RR and (0 < QQ and E() <= show(2*oe(0,0)+oe(0,2)-15*dl(0)+vb(0)+1/RR+2/QQ))
assert all(0 < mus(k) for k in range(3)) and (0 < th() and th() <= 1)

# ---- a sum of Gaussians K of the total momentum, above the inverse of the coercive weight
def nk() -> Nat: ...
def kt(m: Nat) -> Real: ...
def kw(m: Nat) -> Real: ...
def kn() -> Nat: ...
def kx(i: Nat) -> Real: ...
@table(kn()+1)
def kf(i: Nat) -> Real:
    return mus(2)/3+(fs()-1)*ff(4,kx(i))
@table(nk(), kn()+1)
def ke(m: Nat, i: Nat) -> Real:
    return gx(kt(m),kx(i+1)) if i < kn() else (1 if kt(m) == 0 else 0)
assert all(0 <= kt(m) and 0 <= kw(m) for m in range(nk())) and (kx(0) == 0 and all(0 <= kx(i) for i in range(kn()+1)))
assert all(1 <= (kf(i)+kf(j)+kf(k))*sum(kw(m)*(ke(m,i)*ke(m,j)*ke(m,k)) for m in range(nk())) for i in range(kn()+1) for j in range(kn()+1) for k in range(kn()+1))

# ---- correlated Gaussians, with matrix B in momentum space and A in position space; s = 1 swaps electrons 0 and 1
def N() -> Nat: ...
def L(j: Nat, a: Nat, b: Nat) -> Real: ...
def cf(t: Nat, j: Nat) -> Real: ...
def pe(s: Nat, a: Nat) -> Nat:
    return a if s == 0 else (1 if a == 0 else (0 if a == 1 else a))
def ww(e: Nat, a: Nat) -> Real:
    return (1 if a == e else 0) if e < 3 else (1 if a == (1 if e == 3 else 0) else (-1 if a == (1 if e == 5 else 2) else 0))
@table(N(), 2, 3, 3)
def B(j: Nat, s: Nat, a: Nat, b: Nat) -> Real:
    return sum(L(j,pe(s,a),k)*L(j,pe(s,b),k) for k in range(3))
def adB(j: Nat, s: Nat, a: Nat, b: Nat) -> Real:
    return B(j,s,(b+1)%3,(a+1)%3)*B(j,s,(b+2)%3,(a+2)%3)-B(j,s,(b+1)%3,(a+2)%3)*B(j,s,(b+2)%3,(a+1)%3)
def dB(j: Nat, s: Nat) -> Real:
    return sum(B(j,s,0,k)*adB(j,s,k,0) for k in range(3))
@table(N(), 2, 3, 3)
def A(j: Nat, s: Nat, a: Nat, b: Nat) -> Real:
    return adB(j,s,a,b)/dB(j,s)
@table(N())
def pB(j: Nat) -> Real:
    return pw(dB(j,0))
def be(j: Nat, e: Nat) -> Real:
    return sum(ww(e,a)*(B(j,0,a,b)*ww(e,b)) for a in range(3) for b in range(3))
@table(N(), 2, 6, 3)
def V(j: Nat, s: Nat, e: Nat, a: Nat) -> Real:
    return sum(B(j,0,pe(s,a),b)*ww(e,b) for b in range(3))/sqrt(be(j,e))
DE = E()-(2*oe(2,0)+oe(2,1))
@table(N(), 6)
def zz(j: Nat, e: Nat) -> Real:
    return (-26*cf(0,j) if e < 3 else cf(0,j)+cf(1,j))*(2/sp/sqrt(be(j,e)))
@table(N())
def dd(j: Nat) -> Real:
    return cf(0,j)*(3*(n0(2)-c2)-E())-DE*cf(1,j)
assert all(0 < dB(j,0) for j in range(N())) and (0 <= DE and DE <= 28)
def eu(k: Nat, v: Real) -> Real:
    return ue(k,0)+ue(k,1)*(3*v)+ue(k,2)*(15*v**2)+sum(fc(k,j,0)*(1-pw(1+fc(k,j,1)*v)-pw(1+fc(k,j,2)*v)+pw(1+(fc(k,j,1)+fc(k,j,2))*v)) for j in range(nf(k)))
def ek(k: Nat, v: Real) -> Real:
    return 1/3 if k == 0 else (n0(1)+sum(nw(1,l)*pw(1+ns(1,l)*v) for l in range(nn(1))) if k == 1 else eu(k,v))
def el(p: Nat, k: Nat, i: Nat, j: Nat, s: Nat) -> Real:
    @table(3, 3)
    def M(a: Nat, b: Nat) -> Real:
        return B(i,0,a,b)+B(j,s,a,b) if p == 0 else A(i,0,a,b)+A(j,s,a,b)
    def ad(a: Nat, b: Nat) -> Real:
        return M((b+1)%3,(a+1)%3)*M((b+2)%3,(a+2)%3)-M((b+1)%3,(a+2)%3)*M((b+2)%3,(a+1)%3)
    d = sum(M(0,a)*ad(a,0) for a in range(3))
    @table(3, 3)
    def C(a: Nat, b: Nat) -> Real:
        return ad(a,b)/d
    return sp**9*pw(d)*(sum(ek(k,C(a,a)) for a in range(3)) if p == 0 else pB(i)*pB(j)*sum((-real(k) if e < 3 else 1)*(2/sp/sqrt(sum(ww(e,a)*(C(a,b)*ww(e,b)) for a in range(3) for b in range(3)))) for e in range(6)))
def qq(t: Nat, p: Nat, k: Nat) -> Real:
    return 2*sum(tw(i,j)*(cf(t,i)*cf(t,j)*el(p,k,i,j,0)-cf(t,i)*cf(t,j)*el(p,k,i,j,1)) for i in range(N()) for j in range(i+1))
def asq(r: Real) -> Real:
    return 1 if r == 0 else 2*arctan(r/(1+sqrt(1-r*r)))/r
@table(nn(2))
def iv(l: Nat) -> Real:
    return 1/ns(2,l)
@table(nn(2))
def ws(l: Nat) -> Real:
    return nw(2,l)*pw(ns(2,l))
def w32(w: Real, d: Real) -> Real:
    return w/(d*sqrt(d))
def rp(t: Real, i: Nat, j: Nat, s: Nat) -> Real:
    @table(3, 3)
    def M(a: Nat, b: Nat) -> Real:
        return B(i,0,a,b)+B(j,s,a,b)+(t if a == b else 0)
    def ad(a: Nat, b: Nat) -> Real:
        return M((b+1)%3,(a+1)%3)*M((b+2)%3,(a+2)%3)-M((b+1)%3,(a+2)%3)*M((b+2)%3,(a+1)%3)
    d = sum(M(0,a)*ad(a,0) for a in range(3))
    @table(3, 3)
    def C(a: Nat, b: Nat) -> Real:
        return ad(a,b)/d
    @table(3, nn(2))
    def X(a: Nat, l: Nat) -> Real:
        return iv(l)+C(a,a)
    @table(3, nn(2))
    def F(a: Nat, l: Nat) -> Real:
        return ws(l)/X(a,l)
    @table(3, nn(2))
    def Fh(a: Nat, l: Nat) -> Real:
        return F(a,l)/sqrt(X(a,l))
    def t2(a: Nat, b: Nat, l: Nat) -> Real:
        y = C(a,b)**2/X(a,l)
        return Fh(a,l)*(2*sum(w32(ws(k),X(b,k)-y) for k in range(l))+w32(ws(l),X(b,l)-y) if a == b else 2*sum(w32(ws(k),X(b,k)-y) for k in range(nn(2))))
    @table(2, 6, 3)
    def v(z: Nat, e: Nat, a: Nat) -> Real:
        return V(i,0,e,a) if z == 0 else V(j,s,e,a)
    @table(2, 6, 3)
    def u(z: Nat, e: Nat, a: Nat) -> Real:
        return C(a,0)*v(z,e,0)+C(a,1)*v(z,e,1)+C(a,2)*v(z,e,2)
    @table(2, 6)
    def r(z: Nat, e: Nat) -> Real:
        return 1/sqrt(1-(v(z,e,0)*u(z,e,0)+v(z,e,1)*u(z,e,1)+v(z,e,2)*u(z,e,2)))
    @table(2, 6)
    def w(z: Nat, e: Nat) -> Real:
        return (zz(i,e) if z == 0 else zz(j,e))*r(z,e)
    def tv(a: Nat, y: Real) -> Real:
        return sum(F(a,l)/sqrt(X(a,l)+y) for l in range(nn(2)))
    def side(z: Nat, p: Real, q: Real) -> Real:
        return sum(w(z,e)*(p+q*sum(tv(a,(u(z,e,a)*r(z,e))**2) for a in range(3))) for e in range(6))
    return sp**9*pw(d)*(dd(i)*dd(j)+(dd(i)*cf(0,j)+dd(j)*cf(0,i))*sum(Fh(a,l) for a in range(3) for l in range(nn(2)))+cf(0,i)*cf(0,j)*sum(t2(a,b,l) for a in range(3) for b in range(a+1) for l in range(nn(2)))+side(0,dd(j),cf(0,j))+side(1,dd(i),cf(0,i))+sum(w(0,e)*sum(w(1,f)*asq((0 if i == j and (s == 1 and (t == 0 and (e == 2 and f == 5 or e == 5 and f == 2))) else v(0,e,0)*u(1,f,0)+v(0,e,1)*u(1,f,1)+v(0,e,2)*u(1,f,2))*r(0,e)*r(1,f)) for f in range(6)) for e in range(6)))
def cx(p: Nat, x: Real, y: Real, z: Real, u: Real, v: Real, w: Real) -> Real:
    d1 = x*y-u*u
    d0 = d1*z+2*u*v*w-x*w*w-y*v*v
    h = x+y+2*u
    q0 = x*z-v*v+d1-2*(u*v-x*w)
    q1 = y*z-w*w+d1-2*(u*w-y*v)
    q2 = h*z-(v+w)**2
    def f(a: Real, k: Real) -> Real:
        return w32(k,d0+d1*a) if p == 0 else (k/sqrt(q0+x*a)+k/sqrt(q1+y*a)+k/sqrt(q2+h*a))/(d0+d1*a)
    return sum(f(ea(4,k),co(4,0,0,k)) for k in range(no(4)))
@table(2, N())
def xr(p: Nat, n: Nat) -> Real:
    return pB(n)*(sp**9 if p == 0 else 2*sp**8)*sum((co(4,0,0,i)*co(4,0,1,j)-co(4,0,1,i)*co(4,0,0,j))*cx(p,A(n,0,0,0)+ea(4,i),A(n,0,1,1)+ea(4,j),A(n,0,2,2),A(n,0,0,1),A(n,0,0,2),A(n,0,1,2)) for i in range(no(4)) for j in range(no(4)))
def xs(p: Nat, t: Nat) -> Real:
    return 2*sum(cf(t,n)*xr(p,n) for n in range(N()))
def vr(g: Nat) -> Real:
    return 2*(jj(g,1,1,1,0,0)+jj(g,1,0,0,0,0)+jj(g,1,0,0,1,1)-jj(g,1,0,1,1,0))

# ---- the Temple bound
NX = show(qq(0,0,0))
d4 = 6*dl(2)+1248*dl(4)
qm = show(vr(3)-2*DE+2*(xs(1,0)-DE*xs(0,0))+qq(0,0,1)+qq(0,1,26)-(3*c2+E())*NX)
qe = show(1.42*(6*dl(2)+2496*dl(3))+2*d4*sqrt(NX)+show(qq(0,0,2)+qq(0,0,3))/2)
r0 = show(d4**2/mus(0)+(vr(4)-2*xs(1,1)+qq(1,1,0))/th()+DE**2/mus(1)*(2-2*xs(0,1)+qq(1,0,0)))+show(qq(0,0,5))
@table(N())
def row(i: Nat) -> Real:
    return sum(tw(i,j)*(sum(kw(m)*rp(kt(m),i,j,0) for m in range(nk()))-sum(kw(m)*rp(kt(m),i,j,1) for m in range(nk()))) for j in range(i+1))
rK = show(2*sum(row(i) for i in range(N())))
NL = show(2+2*xs(0,0)-200*dl(4)*sqrt(NX))
def up() -> Real: ...
assert r0+rK <= qm-qe and (qm+qe < up()*NL and (0 < up() and up() <= gap))
assert -762.6709079 <= E() and E()+up() <= -762.670902385
```

The certificate's arrays, by value or by size: nf = [0, 0, 0, 0, 13, 14]; fc: 6 × 30 × 3; fs = 10.0; ue: 6 × 3; nd: 3 × 1620 × 2; nn = [1620, 90, 10]; nc = [0.148, 0.0, 0.0]; tr = [1.04, 1.005, 1.0003]; tm = [20, 6, 4]; tn = [6030, 9568, 197486]; no = [105, 142, 315, 70, 52]; ea: 5 × 315; raw: 5 × 9 × 315; oe: 5 × 3; dl = [0.0012, 0.0034, 8.1e-09, 2.1e-11, 7.5e-10]; cp = [[10.4, 0.00072, 80000.0], [10.970509396591353, 0.0008021094290233857, 81496.89582623103]]; rho = [-45.8, -47.558874051901384]; cr = 1.00008; cn = 520000; nu = [237.4115029601032, 247.09471288374473]; vb = [16.24566049441076, 16.807613762552226]; E = -762.670907899; mus = [0.002, 1.84078208629906, 5.576953585959132]; th = 0.12277951762444408; nk = 5; kt = [0.000606997431878767, 3.5024227702314336e-05, 8.223447206983244e-07, 1.2515078731157867e-09, 0.0]; kw = [0.18653035832347284, 0.0037827336006716144, 0.00012602664697385435, 4.605508633964664e-06, 1.308512034525789e-07]; kn = 450; kx: 451; N = 820; L: 820 × 3 × 3; cf: 2 × 820; up = 5.513e-06.

The calls to `show` printed:

```text
[0.001098271323749176826152224 +/- 4.35e-24]
[0.0004113306223317994870967944 +/- 2.43e-23]
[0.0003233833777978352015869694 +/- 1.16e-23]
[0.003177387025954966829545619 +/- 1.60e-17]
[0.001479196029239600893212111 +/- 9.87e-17]
[0.001014833238938238512031435 +/- 6.89e-17]
[8.026809880039795802231856e-9 +/- 5.73e-19]
[2.888180385323098380339734e-9 +/- 4.08e-18]
[3.815888139666148612319635e-22 +/- 2.40e-36]
[4.084924985410092454139341e-22 +/- 7.42e-36]
[4.176783156116796504600809e-19 +/- 2.23e-36]
[9.207312254505332702160533e-20 +/- 7.10e-36]
[-762.6023226851542111515204 +/- 9.66e-24]
[0.009233900484011993182960058 +/- 4.19e-28]
[1.058815999198937578925450e-5 +/- 2.18e-25]
[1.909928126324536421903523e-7 +/- 4.22e-33]
[4.281658290930094772172581e-7 +/- 3.54e-32]
[5.748617080211317934393755e-7 +/- 1.43e-14]
[8.577482161692037701980842e-7 +/- 1.36e-28]
[8.683699145970684798226546e-6 +/- 5.90e-20]
[2.000000136910975625116464 +/- 1.87e-25]
```

## Proof

Comments that start with `-->` or `/->` are Lean's own output: what is new in the first goal and its hypotheses before the next tactic, apart from very long entries. In them, … is a subterm that hasn't changed since that goal or hypothesis was last shown.

```lean
open MeasureTheory Real Set
open scoped SchwartzMap RealInnerProductSpace Matrix
set_option maxHeartbeats 1000000
noncomputable section
namespace Fe
section FileA
abbrev X (n : ℕ) := Fin n → Space
abbrev S (E : Type) [NormedAddCommGroup E] [NormedSpace ℝ E] := 𝓢(E, ℝ)
section
variable {E : Type} [NormedAddCommGroup E] [MeasureSpace E]
@[fun_prop] def Pol (w : E → ℝ) : Prop := Measurable w ∧ ∃ (C : ℝ) (k : ℕ), ∀ x, |w x| ≤ C * (1+‖x‖)^k
@[fun_prop] def Wt (w : E → ℝ) : Prop := ∃ k : ℕ, Integrable fun x => w x / (1+‖x‖)^k
@[fun_prop] def Dec (w : E → ℝ) : Prop := Measurable w ∧ ∀ k : ℕ, ∃ C : ℝ, ∀ x, (1+‖x‖)^k * |w x| ≤ C
end
section
variable {E : Type} [NormedAddCommGroup E] [NormedSpace ℝ E] [FiniteDimensional ℝ E] [MeasureSpace E] [BorelSpace E]
  [(volume : Measure E).IsAddHaarMeasure] {u v w : E → ℝ}
@[fun_prop] lemma Pol.const (c : ℝ) : Pol fun _ : E => c := ⟨by fun_prop, |c|, 0, by simp⟩
@[fun_prop] lemma Pol.mul (h : Pol u) (g : Pol v) : Pol fun x => u x * v x := by
  obtain ⟨m,C,k,h⟩ := h; obtain ⟨n,D,l,g⟩ := g
  --> m : Measurable u;  C : ℝ;  k : ℕ;  h : ∀ (x : E), |u x| ≤ C * (1 + ‖x‖) ^ k;  n : Measurable v;  D : ℝ
  --> l : ℕ;  g : ∀ (x : E), |v x| ≤ D * (1 + ‖x‖) ^ l
  refine ⟨m.mul n, C*D, k+l, fun x => ?_⟩
  --> x : E  ⊢ |(fun x => u x * v x) x| ≤ C * D * (1 + ‖x‖) ^ (k + l)
  rw [abs_mul]; /-> ⊢ |u x| * |v x| ≤ C * D * (1 + ‖x‖) ^ (k + l) -/ exact (mul_le_mul (h x) (g x) (abs_nonneg _) ((abs_nonneg _).trans (h x))).trans_eq (by ring)
@[fun_prop] lemma Pol.add (h : Pol u) (g : Pol v) : Pol fun x => u x + v x := by
  obtain ⟨m,C,k,h⟩ := h; obtain ⟨n,D,l,g⟩ := g
  --> m : Measurable u;  C : ℝ;  k : ℕ;  h : ∀ (x : E), |u x| ≤ C * (1 + ‖x‖) ^ k;  n : Measurable v;  D : ℝ
  --> l : ℕ;  g : ∀ (x : E), |v x| ≤ D * (1 + ‖x‖) ^ l
  refine ⟨m.add n, |C|+|D|, k+l, fun x => ?_⟩
  --> x : E  ⊢ |(fun x => u x + v x) x| ≤ (|C| + |D|) * (1 + ‖x‖) ^ (k + l)
  grw [abs_add_le, h, g, add_mul]; /-> ⊢ C * (1 + ‖x‖) ^ k + D * (1 + ‖x‖) ^ l ≤ |C| * (1 + ‖x‖) ^ (k + l) + |D| * (1 + ‖x‖) ^ (k + l) -/ gcongr <;> simp [le_abs_self]
@[fun_prop] lemma Pol.neg (h : Pol u) : Pol fun x => -u x := by simpa using (Pol.const (-1)).mul h
@[fun_prop] lemma Pol.sub (h : Pol u) (g : Pol v) : Pol fun x => u x - v x := h.add g.neg
@[fun_prop] lemma Pol.div (h : Pol u) (c : ℝ) : Pol fun x => u x / c := h.mul (.const _)
@[fun_prop] lemma Pol.pow (h : Pol u) (n : ℕ) : Pol fun x => u x ^ n := by
  induction n with
  --> ⊢ Pol fun x => u x ^ 0
  | zero => exact .const _
  --> i : Pol fun x => u x ^ n  ⊢ Pol fun x => u x ^ (n + 1)
  | succ n i => exact i.mul h
@[fun_prop] lemma Pol.sum {ι : Type} (s : Finset ι) {u : ι → E → ℝ} (h : ∀ i, Pol (u i)) : Pol fun x => ∑ i ∈ s, u i x := by
  induction s using Finset.cons_induction with
  --> ⊢ Pol fun x => ∑ i ∈ ∅, u i x
  | empty => exact .const _
  --> a : ι;  h✝ : a ∉ s;  i : Pol fun x => ∑ i ∈ s, u i x  ⊢ Pol fun x => ∑ i ∈ Finset.cons a s h✝, u i x
  | cons a s _ i => simpa only [Finset.sum_cons] using (h a).add i
lemma Pol.le (h : Pol u) (m : Measurable v) (g : ∀ x, |v x| ≤ u x) : Pol v := by
  obtain ⟨_,C,k,h⟩ := h
  --> left✝ : Measurable u;  C : ℝ;  k : ℕ;  h : ∀ (x : E), |u x| ≤ C * (1 + ‖x‖) ^ k
  exact ⟨m,C,k,fun x => (g x).trans ((le_abs_self _).trans (h x))⟩
@[fun_prop] lemma Pol.norm : Pol fun x : E => ‖x‖ := ⟨by fun_prop,1,1,by simp⟩
lemma Pol.wt (h : Pol u) : Wt u := by
  obtain ⟨m,C,k,h⟩ := h
  --> m : Measurable u;  C : ℝ;  k : ℕ;  h : ∀ (x : E), |u x| ≤ C * (1 + ‖x‖) ^ k
  refine ⟨k+(Module.finrank ℝ E+1), ((integrable_one_add_norm (r := (Module.finrank ℝ E+1 : ℕ)) (by simp)).const_mul C).mono' (Measurable.aestronglyMeasurable (by fun_prop)) (.of_forall fun x => ?_)⟩
  --> x : E
  --> ⊢ ‖u x / (1 + ‖x‖) ^ (k + (Module.finrank ℝ E + 1))‖ ≤ C * (1 + ‖x‖) ^ (-↑(Module.finrank ℝ E + 1))
  rw [norm_div, norm_of_nonneg (r := _^_) (by positivity), rpow_neg (by positivity), rpow_natCast, norm_eq_abs, pow_add]
  --> ⊢ |u x| / ((1 + ‖x‖) ^ k * (1 + ‖x‖) ^ (Module.finrank ℝ E + 1)) ≤ C * ((1 + ‖x‖) ^ (Module.finrank ℝ E + 1))⁻¹
  grw [h]; apply le_of_eq; /-> ⊢ C * (1 + ‖x‖) ^ k / … = … -/ field_simp
@[fun_prop] lemma Pol.wt' (h : Pol u) : Wt u := h.wt
lemma Wt.big (h : Wt u) : ∃ k : ℕ, ∀ l, Integrable fun x => u x / (1+‖x‖)^(k+l) := by
  obtain ⟨k,h⟩ := h
  --> k : ℕ;  h : Integrable (fun x => u x / (1 + ‖x‖) ^ k) volume
  refine ⟨k, fun l => ?_⟩
  --> l : ℕ
  simp only [pow_add, ← div_div]
  --> ⊢ Integrable (fun x => u x / (1 + ‖x‖) ^ k / (1 + ‖x‖) ^ l) volume
  exact h.mul_bdd (c := 1) (Measurable.aestronglyMeasurable (by fun_prop)) (.of_forall fun x => by
    --> x : E  ⊢ ‖((1 + ‖x‖) ^ l)⁻¹‖ ≤ 1
    rw [norm_of_nonneg (by positivity)]; /-> ⊢ ((1 + ‖x‖) ^ l)⁻¹ ≤ 1 -/ exact inv_le_one_of_one_le₀ (one_le_pow₀ (by simp)))
@[fun_prop] lemma Wt.const (c : ℝ) : Wt fun _ : E => c := (Pol.const c).wt
@[fun_prop] lemma Wt.add (h : Wt u) (g : Wt v) : Wt fun x => u x + v x := by
  obtain ⟨k,h⟩ := h.big; obtain ⟨l,g⟩ := g.big
  --> k : ℕ;  h : ∀ (l : ℕ), Integrable (fun x => u x / (1 + ‖x‖) ^ (k + l)) volume;  l : ℕ
  --> g : ∀ (l_1 : ℕ), Integrable (fun x => v x / (1 + ‖x‖) ^ (l + l_1)) volume
  exact ⟨k+l, ((h l).add (g k)).congr (.of_forall fun x => by simp [add_div, add_comm])⟩
@[fun_prop] lemma Wt.mul (h : Wt u) (g : Pol v) : Wt fun x => u x * v x := by
  obtain ⟨k,h⟩ := h; obtain ⟨m,C,l,g⟩ := g
  --> k : ℕ;  h : Integrable (fun x => u x / (1 + ‖x‖) ^ k) volume;  m : Measurable v;  C : ℝ;  l : ℕ
  --> g : ∀ (x : E), |v x| ≤ C * (1 + ‖x‖) ^ l
  refine ⟨k+l, ?_⟩
  --> ⊢ Integrable (fun x => (fun x => u x * v x) x / (1 + ‖x‖) ^ (k + l)) volume
  simp only [pow_add, mul_div_mul_comm]
  --> ⊢ Integrable (fun x => u x / (1 + ‖x‖) ^ k * (v x / (1 + ‖x‖) ^ l)) volume
  exact h.mul_bdd (c := C) (Measurable.aestronglyMeasurable (by fun_prop)) (.of_forall fun x => by
    --> x : E  ⊢ ‖v x / (1 + ‖x‖) ^ l‖ ≤ C
    rw [norm_div, norm_of_nonneg (r := _^_) (by positivity), div_le_iff₀ (by positivity)]; /-> ⊢ ‖v x‖ ≤ C * (1 + ‖x‖) ^ l -/ exact g x)
@[fun_prop] lemma Wt.mul' (g : Pol v) (h : Wt u) : Wt fun x => v x * u x := by simpa [mul_comm] using h.mul g
@[fun_prop] lemma Wt.sub (h : Wt u) (g : Wt v) : Wt fun x => u x - v x := by
  simpa [sub_eq_add_neg] using h.add (g.mul (.const (-1)))
@[fun_prop] lemma Wt.sum {ι : Type} (s : Finset ι) {u : ι → E → ℝ} (h : ∀ i, Wt (u i)) : Wt fun x => ∑ i ∈ s, u i x := by
  induction s using Finset.cons_induction with
  --> ⊢ Wt fun x => ∑ i ∈ ∅, u i x
  | empty => exact .const _
  --> a : ι;  h✝ : a ∉ s;  i : Wt fun x => ∑ i ∈ s, u i x  ⊢ Wt fun x => ∑ i ∈ Finset.cons a s h✝, u i x
  | cons a s _ i => simpa only [Finset.sum_cons] using (h a).add i
lemma Wt.le (h : Wt u) (m : Measurable v) (g : ∀ x, |v x| ≤ u x) : Wt v := by
  obtain ⟨k,h⟩ := h
  --> k : ℕ;  h : Integrable (fun x => u x / (1 + ‖x‖) ^ k) volume
  refine ⟨k, h.mono' (Measurable.aestronglyMeasurable (by fun_prop)) (.of_forall fun x => ?_)⟩
  --> x : E  ⊢ ‖v x / (1 + ‖x‖) ^ k‖ ≤ u x / (1 + ‖x‖) ^ k
  rw [norm_div, norm_of_nonneg (r := _^_) (by positivity)]; gcongr; /-> ⊢ ‖v x‖ ≤ u x -/ exact g x
lemma Wt.int (h : Wt u) (g : Dec v) : Integrable fun x => u x * v x := by
  obtain ⟨k,h⟩ := h; obtain ⟨C,c⟩ := g.2 k; have := g.1
  --> k : ℕ;  h : Integrable (fun x => u x / (1 + ‖x‖) ^ k) volume;  C : ℝ
  --> c : ∀ (x : E), (1 + ‖x‖) ^ k * |v x| ≤ C;  this : Measurable v
  refine (h.mul_bdd (g := fun x => (1+‖x‖)^k * v x) (c := C) (Measurable.aestronglyMeasurable (by fun_prop)) (.of_forall fun x => ?_)).congr (.of_forall fun x => by dsimp; /-> x : E  ⊢ u x / (1 + ‖x‖) ^ k * ((1 + ‖x‖) ^ k * v x) = u x * v x -/ field_simp)
  --> x : E  ⊢ ‖(1 + ‖x‖) ^ k * v x‖ ≤ C
  rw [norm_mul, norm_of_nonneg (by positivity)]; /-> ⊢ (1 + ‖x‖) ^ k * ‖v x‖ ≤ C -/ exact c x
lemma Dec.int (g : Dec v) : Integrable v := by simpa using (Wt.const 1).int g
lemma Dec.pol (g : Dec v) : Pol v := by
  obtain ⟨C,c⟩ := g.2 0; /-> C : ℝ;  c : ∀ (x : E), (1 + ‖x‖) ^ 0 * |v x| ≤ C -/ exact ⟨g.1,C,0,by simpa using c⟩
@[fun_prop] lemma Dec.mul (h : Dec u) (g : Pol v) : Dec fun x => u x * v x := by
  obtain ⟨m,C,l,g⟩ := g
  --> m : Measurable v;  C : ℝ;  l : ℕ;  g : ∀ (x : E), |v x| ≤ C * (1 + ‖x‖) ^ l
  refine ⟨h.1.mul m, fun k => ?_⟩
  --> k : ℕ  ⊢ ∃ C, ∀ (x : E), (1 + ‖x‖) ^ k * |(fun x => u x * v x) x| ≤ C
  obtain ⟨D,d⟩ := h.2 (k+l)
  --> D : ℝ;  d : ∀ (x : E), (1 + ‖x‖) ^ (k + l) * |u x| ≤ D
  refine ⟨|C| *D, fun x => ?_⟩
  --> x : E  ⊢ (1 + ‖x‖) ^ k * |(fun x => u x * v x) x| ≤ |C| * D
  have : |v x| ≤ |C| * (1+‖x‖)^l := (g x).trans (by gcongr; /-> ⊢ C ≤ |C| -/ exact le_abs_self _)
  grw [abs_mul, this, ← d x]; apply le_of_eq; /-> ⊢ (1 + ‖x‖) ^ k * (|u x| * (|C| * (1 + ‖x‖) ^ l)) = |C| * ((1 + ‖x‖) ^ (k + l) * |u x|) -/ ring
@[fun_prop] lemma Dec.mul' (g : Pol v) (h : Dec u) : Dec fun x => v x * u x := by simpa [mul_comm] using h.mul g
@[fun_prop] lemma Dec.mul2 (h : Dec u) (g : Dec v) : Dec fun x => u x * v x := h.mul g.pol
@[fun_prop] lemma Dec.add (h : Dec u) (g : Dec v) : Dec fun x => u x + v x := by
  refine ⟨h.1.add g.1, fun k => ?_⟩
  --> k : ℕ  ⊢ ∃ C, ∀ (x : E), (1 + ‖x‖) ^ k * |(fun x => u x + v x) x| ≤ C
  obtain ⟨D,d⟩ := h.2 k; obtain ⟨C,c⟩ := g.2 k
  --> D : ℝ;  d : ∀ (x : E), (1 + ‖x‖) ^ k * |u x| ≤ D;  C : ℝ;  c : ∀ (x : E), (1 + ‖x‖) ^ k * |v x| ≤ C
  exact ⟨D+C, fun x => by grw [abs_add_le, mul_add, d, c]⟩
@[fun_prop] lemma Dec.sub (h : Dec u) (g : Dec v) : Dec fun x => u x - v x := by
  simpa [sub_eq_add_neg] using h.add (g.mul (.const (-1)))
lemma sbd {F : Type} [NormedAddCommGroup F] [NormedSpace ℝ F] (f : 𝓢(E,F)) (k n : ℕ) : ∃ C, ∀ x, (1+‖x‖)^k * ‖iteratedFDeriv ℝ n f x‖ ≤ C :=
  ⟨_, SchwartzMap.one_add_le_sup_seminorm_apply (𝕜 := ℝ) (m := (k,n)) le_rfl le_rfl f⟩
lemma sdec (f : S E) : Dec fun x => f x := ⟨f.continuous.measurable, fun k => by simpa using sbd f k 0⟩

def ml : S E →ₗ[ℝ] S E →ₗ[ℝ] S E := LinearMap.mk₂ ℝ (fun f g => SchwartzMap.bilinLeftCLM (ContinuousLinearMap.mul ℝ ℝ) g.hasTemperateGrowth f)
  (by simp) (by simp) (by intros; ext; simp [mul_add]) (by intros; ext; simp; /-> c✝ : ℝ;  m✝ n✝ : S E;  x✝ : E  ⊢ m✝ x✝ * (c✝ * n✝ x✝) = c✝ * (m✝ x✝ * n✝ x✝) -/ try ring)
@[simp] lemma ml_ap (f g : S E) (x) : ml f g x = f x * g x := rfl
open Classical in
def LI (w : E → ℝ) : S E →ₗ[ℝ] ℝ := if h : Wt w then
  { toFun f := ∫ x, w x * f x
    map_add' f g := by simpa [mul_add] using integral_add (h.int (sdec f)) (h.int (sdec g))
    map_smul' c f := by simp [← integral_const_mul, mul_left_comm] } else 0
lemma LI_eq (h : Wt w) (f : S E) : LI w f = ∫ x, w x * f x := by simp [LI,h]
def Wf (w : E → ℝ) : S E →ₗ[ℝ] S E →ₗ[ℝ] ℝ := ml.compr₂ (LI w)
lemma Wf_LI (w : E → ℝ) (f g) : Wf w f g = LI w (ml f g) := rfl
lemma Wf_eq (h : Wt w) (f g : S E) : Wf w f g = ∫ x, w x * (f x * g x) := LI_eq h _
lemma Wf_s (w : E → ℝ) (f g) : Wf w f g = Wf w g f := by
  simp only [Wf_LI]; congr 1; ext; /-> x✝ : E  ⊢ ((ml f) g) x✝ = ((ml g) f) x✝ -/ simp [mul_comm]
end
/-- `f` is integrable with integral `a`. -/
def HI {α : Type} [MeasureSpace α] (f : α → ℝ) (a : ℝ) : Prop := Integrable f ∧ ∫ x, f x = a
section
variable {α : Type} [MeasureSpace α] {f g : α → ℝ} {a b : ℝ}
lemma HI.add (h : HI f a) (k : HI g b) : HI (fun x => f x + g x) (a+b) := ⟨h.1.add k.1, by rw [integral_add h.1 k.1, h.2, k.2]⟩
lemma HI.sub (h : HI f a) (k : HI g b) : HI (fun x => f x - g x) (a-b) := ⟨h.1.sub k.1, by rw [integral_sub h.1 k.1, h.2, k.2]⟩
lemma HI.mul (h : HI f a) (c : ℝ) : HI (fun x => c * f x) (c*a) := ⟨h.1.const_mul c, by rw [integral_const_mul, h.2]⟩
lemma HI.sum {ι : Type} {s : Finset ι} {f : ι → α → ℝ} {a : ι → ℝ} (h : ∀ i ∈ s, HI (f i) (a i)) : HI (fun x => ∑ i ∈ s, f i x) (∑ i ∈ s, a i) := …  -- left out, as it's much like another proof
lemma HI.fs {ι : Type} [Fintype ι] {f : ι → α → ℝ} {a : ι → ℝ} (h : ∀ i, HI (f i) (a i)) : HI (fun x => ∑ i, f i x) (∑ i, a i) := HI.sum fun i _ => h i
lemma HI.ale (h : HI f a) (k : HI g b) (l : ∀ᵐ x, f x ≤ g x) : a ≤ b := h.2 ▸ k.2 ▸ integral_mono_ae h.1 k.1 l
lemma HI.le (h : HI f a) (k : HI g b) (l : ∀ x, f x ≤ g x) : a ≤ b := h.ale k (.of_forall l)
lemma HI.pos (h : HI f a) (l : ∀ x, 0 ≤ f x) : 0 ≤ a := h.2 ▸ integral_nonneg l
lemma HI.eq (h : HI f a) (k : HI g b) (l : ∀ x, f x = g x) : a = b := by rw [← h.2, ← k.2, funext l]
lemma HI.cg (h : HI f a) (l : ∀ x, f x = g x) (e : a = b) : HI g b := by rwa [← funext l, ← e]
lemma HI.ae (h : HI f a) (l : ∀ᵐ x, f x = g x) : HI g a := ⟨h.1.congr l, by rw [← h.2, integral_congr_ae l]⟩
lemma HI.of (h : ∫ x, f x = a) (n : a ≠ 0) : HI f a := ⟨.of_integral_ne_zero (h ▸ n), h⟩
end
lemma tonelli {α : Type} [MeasureSpace α] [SigmaFinite (volume : Measure α)] {s : Set ℝ} (hs : MeasurableSet s) {F : ℝ → α → ℝ} {a : ℝ → ℝ}
    (m : Measurable (Function.uncurry F)) (p : ∀ t ∈ s, ∀ x, 0 ≤ F t x) (h : ∀ t ∈ s, HI (F t) (a t)) (i : IntegrableOn a s) :
    Integrable (Function.uncurry F) ((volume.restrict s).prod volume) := by
  rw [integrable_prod_iff m.aestronglyMeasurable]
  --> ⊢ (∀ᵐ (x : ℝ) ∂volume.restrict s, Integrable (fun y => Function.uncurry F (x, y)) volume) ∧ Integrable (fun x => ∫ (y : α), ‖Function.uncurry F (x, y)‖) (volume.restrict s)
  refine ⟨ae_restrict_of_forall_mem hs fun t m => (h t m).1, i.congr_fun (fun t m => ?_) hs⟩
  --> t : ℝ;  m : t ∈ s  ⊢ a t = ∫ (y : α), ‖Function.uncurry F (t, y)‖
  simp [abs_of_nonneg (p t m _), (h t m).2]
lemma HI.fub {α : Type} [MeasureSpace α] [SigmaFinite (volume : Measure α)] {s : Set ℝ} (hs : MeasurableSet s) {F : ℝ → α → ℝ} {a : ℝ → ℝ}
    (i : Integrable (Function.uncurry F) ((volume.restrict s).prod volume)) (h : ∀ t ∈ s, HI (F t) (a t)) : HI (fun x => ∫ t in s, F t x) (∫ t in s, a t) :=
  ⟨i.integral_prod_right, by rw [← integral_integral_swap i]; /-> ⊢ ∫ (x : ℝ) in s, ∫ (y : α), F x y = ∫ (t : ℝ) in s, a t -/ exact setIntegral_congr_fun hs fun t m => (h t m).2⟩
lemma HI.ton {α : Type} [MeasureSpace α] [SigmaFinite (volume : Measure α)] {s : Set ℝ} (hs : MeasurableSet s) {F : ℝ → α → ℝ} {a : ℝ → ℝ}
    (m : Measurable (Function.uncurry F)) (p : ∀ t ∈ s, ∀ x, 0 ≤ F t x) (h : ∀ t ∈ s, HI (F t) (a t)) (i : IntegrableOn a s) :
    HI (fun x => ∫ t in s, F t x) (∫ t in s, a t) := .fub hs (tonelli hs m p h i) h

def fto {E : Type} [MeasureSpace E] (d : E → E → ℝ) (u : E → ℂ) (p : E) : ℂ := ∫ x, Complex.exp (-Complex.I * d p x) * u x
class Euc (E : Type) [NormedAddCommGroup E] [NormedSpace ℝ E] [MeasureSpace E] where
  dot : E → E → ℝ
  k : ℝ
  kp : 0 < k
  cont : Continuous (Function.uncurry dot)
  symm : ∀ x y, dot x y = dot y x
  neg : ∀ x y, dot (-x) y = - dot x y
  sch : ∀ f : 𝓢(E,ℂ), ∃ g : 𝓢(E,ℂ), ⇑g = fto dot f
  inv : ∀ u : E → ℂ, Continuous u → Integrable u → Integrable (fto dot u) → ∀ x, fto dot (fto dot u) (-x) = (k^2 : ℝ) * u x
def sp : ℝ := √(2*π)
lemma sp_pos : 0 < sp := by unfold sp; positivity
lemma sp_sq : sp^2 = 2*π := sq_sqrt (by positivity)
section
variable {E : Type} [NormedAddCommGroup E] [NormedSpace ℝ E] [FiniteDimensional ℝ E] [MeasureSpace E] [BorelSpace E]
  [(volume : Measure E).IsAddHaarMeasure] {u v w : E → ℝ}
lemma hW (h : Wt w) (f g : S E) : HI (fun x => w x * (f x * g x)) (Wf w f g) := ⟨h.int (sdec (ml f g)), (Wf_eq h f g).symm⟩
def ip : S E →ₗ[ℝ] S E →ₗ[ℝ] ℝ := Wf fun _ => 1
lemma hI (f g : S E) : HI (fun x => f x * g x) (ip f g) := (hW (.const 1) f g).cg (by simp) rfl
lemma ip_s (f g : S E) : ip f g = ip g f := Wf_s _ _ _
lemma ip_pos (f : S E) : 0 ≤ ip f f := (hI f f).pos fun _ => mul_self_nonneg _
lemma Wf_pos (h : Wt w) (p : ∀ x, 0 ≤ w x) (f : S E) : 0 ≤ Wf w f f := (hW h f f).pos fun x => mul_nonneg (p x) (mul_self_nonneg _)
lemma ip_zero {f : S E} (h : ip f f = 0) : f = 0 := by
  have := (integral_eq_zero_iff_of_nonneg (fun x => mul_self_nonneg (f x)) (hI f f).1).1 ((hI f f).2.trans h)
  --> this : (fun x => f x * f x) =ᵐ[volume] 0
  have := (Continuous.ae_eq_iff_eq volume (by fun_prop) continuous_zero).1 this
  --> this : (fun x => f x * f x) = 0
  ext x; /-> x : E  ⊢ f x = 0 x -/ simpa using congrFun this x
def nm (f : S E) := √(ip f f)
lemma nm_pos (f : S E) : 0 ≤ nm f := sqrt_nonneg _
lemma nm_sq (f : S E) : nm f^2 = ip f f := sq_sqrt (ip_pos f)
lemma HI.cs {g : S E} {a b d : ℝ} (h : HI (fun x => g x * u x) a) (k : HI (fun x => u x^2) b) (d0 : 0 ≤ d) (l : b ≤ d^2) : |a| ≤ d * nm g := by
  have := discrim_le_zero (a := ip g g) (b := 2*a) (c := d^2) fun t => by
    --> t : ℝ  ⊢ 0 ≤ (ip g) g * (t * t) + 2 * a * t + d ^ 2
    have := ((((hI g g).mul (t*t)).add (h.mul (2*t))).add k).pos fun x => by nlinarith [sq_nonneg (t*g x+u x)]
    --> this : 0 ≤ t * t * (ip g) g + 2 * t * a + b
    linarith
  --> this : discrim ((ip g) g) (2 * a) (d ^ 2) ≤ 0
  apply abs_le_of_sq_le_sq _ (mul_nonneg d0 (nm_pos g))
  --> ⊢ a ^ 2 ≤ (d * nm g) ^ 2
  rw [mul_pow, nm_sq]; unfold discrim at this; /-> this : (2 * a) ^ 2 - 4 * (ip g) g * d ^ 2 ≤ 0  ⊢ a ^ 2 ≤ d ^ 2 * (ip g) g -/ linarith
lemma ip_cs (g f : S E) : |ip g f| ≤ nm f * nm g := (hI g f).cs ((hI f f).cg (by simp [sq]) rfl) (nm_pos f) (nm_sq f).ge

open FourierTransform in
@[reducible] def mkEuc {V : Type} [NormedAddCommGroup V] [InnerProductSpace ℝ V] [FiniteDimensional ℝ V] [MeasurableSpace V] [BorelSpace V]
    (e : V ≃L[ℝ] E) (m : MeasurePreserving e) (d : E → E → ℝ) (hd : ∀ x y, d (e x) (e y) = ⟪x,y⟫) (n : ℕ) (hn : Module.finrank ℝ V = n) : Euc E := by
  have hd' : d = fun x y => ⟪e.symm x, e.symm y⟫ := by simp [← hd]
  have em : MeasurableEmbedding e := e.toHomeomorph.measurableEmbedding
  have p0 : (2*π) ≠ 0 := by positivity
  have key (u : E → ℂ) (p : V) : fto d u (e ((2*π) • p)) = 𝓕 (u ∘ e) p := by
    rw [fto, ← m.integral_comp em, fourier_eq']; congr 1; ext x
    --> x : V
    --> ⊢ Complex.exp (-Complex.I * ↑(d (e ((2 * π) • p)) (e x))) * u (e x) = Complex.exp (↑(-2 * π * ⟪x, p⟫) * Complex.I) • (u ∘ ⇑e) x
    rw [hd, real_inner_smul_left, real_inner_comm]; simp only [smul_eq_mul, Function.comp]; congr 2; push_cast; /-> ⊢ -Complex.I * (2 * ↑π * ↑⟪x, p⟫) = -2 * ↑π * ↑⟪x, p⟫ * Complex.I -/ ring
  refine ⟨d, sp^n, pow_pos sp_pos _, by rw [hd']; fun_prop, by simp [hd', real_inner_comm], by simp [hd'], fun f => ?_, fun u c i j x => ?_⟩
  --> f : 𝓢(E, ℂ)  ⊢ ∃ g, ⇑g = fto d ⇑f
  · refine ⟨SchwartzMap.compCLMOfContinuousLinearEquiv ℝ (e.symm.trans (LinearEquiv.smulOfNeZero ℝ V _ (inv_ne_zero p0)).toContinuousLinearEquiv) (𝓕 (SchwartzMap.compCLMOfContinuousLinearEquiv ℝ e f)), ?_⟩
    --> ⊢ ⇑((SchwartzMap.compCLMOfContinuousLinearEquiv ℝ (e.symm.trans (LinearEquiv.smulOfNeZero ℝ V (2 * π)⁻¹ ⋯).toContinuousLinearEquiv)) (𝓕 ((SchwartzMap.compCLMOfContinuousLinearEquiv ℝ e) f))) = fto d ⇑f
    ext p
    --> p : E  ⊢ … p = fto d (⇑f) p
    have := key f ((2*π)⁻¹ • e.symm p)
    --> this : fto d (⇑f) (e ((2 * π) • (2 * π)⁻¹ • e.symm p)) = 𝓕 (⇑f ∘ ⇑e) ((2 * π)⁻¹ • e.symm p)
    rw [smul_inv_smul₀ p0, e.apply_symm_apply] at this
    --> this : fto d (⇑f) p = 𝓕 (⇑f ∘ ⇑e) ((2 * π)⁻¹ • e.symm p)
    rw [this]; /-> ⊢ … = 𝓕 (⇑f ∘ ⇑e) ((2 * π)⁻¹ • e.symm p) -/ rfl
  --> u : E → ℂ;  c : Continuous u;  i : Integrable u volume;  j : Integrable (fto d u) volume;  x : E
  --> ⊢ fto d (fto d u) (-x) = ↑((sp ^ n) ^ 2) * u x
  · obtain ⟨x,rfl⟩ := e.surjective x
    --> x : V  ⊢ fto d (fto d u) (-e x) = ↑((sp ^ n) ^ 2) * u (e x)
    have h := congrFun ((c.comp e.continuous).fourierInv_fourier_eq ((m.integrable_comp_emb em).2 i) (by
      --> ⊢ Integrable (𝓕 (u ∘ ⇑e)) volume
      rw [← funext (key u)]; exact ((m.integrable_comp_emb em).2 j).comp_smul p0)) x
    --> h : 𝓕⁻ (𝓕 (u ∘ ⇑e)) x = (u ∘ ⇑e) x
    have k := Measure.integral_comp_smul_of_nonneg volume (fun p : V => Complex.exp (-Complex.I * d (-e x) (e p)) * fto d u (e p)) (2*π) (hR := by positivity)
    --> k : ∫ (x_1 : V), Complex.exp (-Complex.I * ↑(d (-e x) (e ((2 * π) • x_1)))) * fto d u (e ((2 * π) • x_1)) = ((2 * π) ^ Module.finrank ℝ V)⁻¹ • ∫ (x_1 : V), Complex.exp (-Complex.I * ↑(d (-e x) (e x_1))) * fto d u (e x_1)
    rw [eq_inv_smul_iff₀ (by positivity), hn] at k
    --> k : (2 * π) ^ n • … = …
    rw [fto, ← m.integral_comp em, ← k, pow_right_comm, sp_sq, Complex.real_smul]; congr 1
    --> ⊢ ∫ (x_1 : V), Complex.exp (-Complex.I * ↑(d (-e x) (e ((2 * π) • x_1)))) * fto d u (e ((2 * π) • x_1)) = u (e x)
    refine Eq.trans ?_ h
    --> ⊢ … = 𝓕⁻ (𝓕 (u ∘ ⇑e)) x
    rw [fourierInv_eq']; congr 1; ext p
    --> p : V
    --> ⊢ Complex.exp (-Complex.I * ↑(d (-e x) (e ((2 * π) • p)))) * fto d u (e ((2 * π) • p)) = Complex.exp (↑(2 * π * ⟪p, x⟫) * Complex.I) • 𝓕 (u ∘ ⇑e) p
    rw [key, ← map_neg, hd, inner_neg_left, real_inner_smul_right, real_inner_comm, smul_eq_mul]; congr 2; push_cast; /-> ⊢ -Complex.I * -(2 * ↑π * ↑⟪p, x⟫) = 2 * ↑π * ↑⟪p, x⟫ * Complex.I -/ ring
end
instance : Euc Space := mkEuc (.refl ℝ Space) (.id _) (fun x y => ⟪x,y⟫) (fun _ _ => rfl) 3 (by simp)
instance (n) : (volume : Measure (X n)).IsAddHaarMeasure := Measure.pi.isAddHaarMeasure _
lemma mpX (n : ℕ) : MeasurePreserving (PiLp.continuousLinearEquiv 2 ℝ fun _ : Fin n => Space) := by
  set e := PiLp.continuousLinearEquiv 2 ℝ fun _ : Fin n => Space
  --> ⊢ MeasurePreserving (⇑e) volume volume
  refine ⟨e.continuous.measurable, ?_⟩
  --> ⊢ Measure.map (⇑e) volume = volume
  have h := Measure.isAddLeftInvariant_eq_smul (volume.map e) (volume : Measure (X n))
  --> h : Measure.map (⇑e) volume = (Measure.map (⇑e) volume).addHaarScalarFactor volume • volume
  generalize Measure.addHaarScalarFactor (volume.map e) (volume : Measure (X n)) = c at h
  --> c : NNReal;  h : Measure.map (⇑e) volume = c • volume
  have k := congrArg (fun μ => ∫ x : X n, ∏ i, rexp (-π*‖x i‖^2) ∂μ) h
  --> k : ∫ (x : X n), ∏ i, rexp (-π * ‖x i‖ ^ 2) ∂Measure.map (⇑e) volume = ∫ (x : X n), ∏ i, rexp (-π * ‖x i‖ ^ 2) ∂c • volume
  have em : MeasurableEmbedding e := e.toHomeomorph.measurableEmbedding
  have l (x) : ∏ i, rexp (-π*‖e x i‖^2) = rexp (-π*‖x‖^2) := by rw [← exp_sum, ← Finset.mul_sum, PiLp.norm_sq_eq_of_L2]; /-> ⊢ rexp (-π * ∑ i, ‖e x i‖ ^ 2) = rexp (-π * ∑ i, ‖x.ofLp i‖ ^ 2) -/ rfl
  simp only [em.integral_map, l, integral_smul_nnreal_measure] at k
  --> k : ∫ (x : PiLp 2 fun x => Space), rexp (-π * ‖x‖ ^ 2) ∂volume = c • ∫ (x : X n), ∏ i, rexp (-π * ‖x i‖ ^ 2) ∂volume
  rw [integral_fintype_prod_volume_eq_prod (fun _ (x : Space) => rexp (-π*‖x‖^2))] at k
  --> k : ∫ (x : PiLp 2 fun x => Space), rexp (-π * ‖x‖ ^ 2) ∂volume = c • ∏ i, ∫ (x : Space), rexp (-π * ‖x‖ ^ 2)
  simp only [GaussianFourier.integral_rexp_neg_mul_sq_norm pi_pos] at k
  --> k : (π / π) ^ (↑(Module.finrank ℝ (PiLp 2 fun x => Space)) / 2) = c • ∏ x, (π / π) ^ (↑(Module.finrank ℝ Space) / 2)
  have : c = 1 := by simpa [pi_ne_zero, NNReal.smul_def] using k.symm
  simp [h, this]
instance (n) : Euc (X n) := mkEuc _ (mpX n) (fun x y => ∑ i, ⟪x i,y i⟫) (fun _ _ => rfl) (3*n) (by
  --> ⊢ Module.finrank ℝ (PiLp 2 fun x => Space) = 3 * n
  rw [(PiLp.continuousLinearEquiv 2 ℝ fun _ : Fin n => Space).toLinearEquiv.finrank_eq]; /-> ⊢ Module.finrank ℝ (Fin n → Space) = 3 * n -/ simp [Module.finrank_pi_fintype, mul_comm])
open Euc (dot)
lemma dot1 (x y : Space) : dot x y = ⟪x,y⟫ := rfl
lemma dotX {n} (x y : X n) : dot x y = ∑ i, ⟪x i,y i⟫ := rfl
lemma k1 : Euc.k Space = sp^3 := rfl
lemma kX (n) : Euc.k (X n) = sp^(3*n) := rfl
lemma nex (t : ℝ) : ‖Complex.exp (-Complex.I * t)‖ = 1 := by simp [Complex.norm_exp]
section
variable {E : Type} [NormedAddCommGroup E] [NormedSpace ℝ E] [FiniteDimensional ℝ E] [MeasureSpace E] [BorelSpace E]
  [(volume : Measure E).IsAddHaarMeasure] [Euc E] {u v w : E → ℝ}
@[fun_prop] lemma dotc {α : Type} [TopologicalSpace α] {f g : α → E} (a : Continuous f) (b : Continuous g) : Continuous fun x => dot (f x) (g x) := Euc.cont.comp₂ a b
def cx (f : S E) : 𝓢(E,ℂ) := f.postcompCLM Complex.ofRealCLM
@[simp] lemma cx_ap (f : S E) (x) : cx f x = f x := rfl
def ft (f : 𝓢(E,ℂ)) : 𝓢(E,ℂ) := (Euc.sch f).choose
lemma ft_eq (f : 𝓢(E,ℂ)) : ⇑(ft f) = fto dot f := (Euc.sch f).choose_spec
lemma fti {f : E → ℂ} (h : Integrable f) (p : E) : Integrable fun x => Complex.exp (-Complex.I * dot p x) * f x :=
  h.bdd_mul (c := 1) (Continuous.aestronglyMeasurable (by fun_prop)) (.of_forall fun x => (nex _).le)
lemma kflip {𝕜 : Type} [RCLike 𝕜] {f g : E → 𝕜} (hf : Integrable f) (hg : Integrable g) (K : ℝ → 𝕜) (c : Continuous K) (b : ∀ t, ‖K t‖ ≤ 2) :
    ∫ p, g p * ∫ x, K (dot p x) * f x = ∫ x, f x * ∫ p, K (dot x p) * g p := by
  simp only [← integral_const_mul]
  --> ⊢ ∫ (p : E) (a : E), g p * (K (dot p a) * f a) = ∫ (x : E) (a : E), f x * (K (dot x a) * g a)
  rw [integral_integral_swap]
  --> ⊢ ∫ (y : E) (x : E), g x * (K (dot x y) * f y) = ∫ (x : E) (a : E), f x * (K (dot x a) * g a)
  · congr 1; ext x; congr 1; ext p; rw [Euc.symm]; /-> x p : E  ⊢ g p * (K (dot x p) * f x) = f x * (K (dot x p) * g p) -/ ring
  --> ⊢ Integrable (Function.uncurry fun p a => g p * (K (dot p a) * f a)) (volume.prod volume)
  · exact ((hg.mul_prod hf).bdd_mul (f := fun z => K (dot z.1 z.2)) (Continuous.aestronglyMeasurable (by fun_prop)) (.of_forall fun x => b _)).congr (.of_forall fun x => by simp [Function.uncurry]; /-> x : E × E  ⊢ K (dot x.1 x.2) * (g x.1 * f x.2) = g x.1 * (K (dot x.1 x.2) * f x.2) -/ ring)
open ComplexConjugate in
lemma ft_conj (f : E → ℂ) (p) : fto dot (fun x => conj (f x)) p = conj (fto dot f (-p)) := by
  simp [fto, ← integral_conj, ← Complex.exp_conj, Euc.neg]
open ComplexConjugate in
lemma planch (f : 𝓢(E,ℂ)) : ∫ p, ‖ft f p‖^2 = Euc.k E^2 * ∫ x, ‖f x‖^2 := by
  have h : ∫ p, conj (ft f p) * fto dot f p = ∫ x, f x * fto dot (fun p => conj (ft f p)) x :=
    kflip f.integrable (Complex.conjCLE.toContinuousLinearMap.integrable_comp (ft f).integrable) (fun t => Complex.exp (-Complex.I*t)) (by fun_prop) (fun t => by rw [nex]; /-> t : ℝ  ⊢ 1 ≤ 2 -/ simp)
  simp only [ft_conj, ft_eq, Euc.inv f f.continuous f.integrable (ft_eq f ▸ (ft f).integrable), map_mul, Complex.conj_ofReal, mul_left_comm (f _), Complex.mul_conj', Complex.conj_mul', integral_const_mul] at h
  --> h : ∫ (p : E), ↑‖fto dot (⇑f) p‖ ^ 2 = ↑(Euc.k E ^ 2) * ∫ (a : E), ↑‖f a‖ ^ 2
  simp only [← Complex.ofReal_pow, integral_complex_ofReal] at h
  --> h : ↑(∫ (x : E), ‖fto dot (⇑f) x‖ ^ 2) = ↑(Euc.k E ^ 2) * ↑(∫ (x : E), ‖f x‖ ^ 2)
  rw [ft_eq]; /-> ⊢ ∫ (p : E), ‖fto dot (⇑f) p‖ ^ 2 = Euc.k E ^ 2 * ∫ (x : E), ‖f x‖ ^ 2 -/ exact_mod_cast h
def cas (t : ℝ) := cos t + sin t
lemma cas_le (t) : |cas t| ≤ 2 := by unfold cas; grw [abs_add_le, abs_cos_le_one, abs_sin_le_one]; norm_num
@[fun_prop] lemma cas_c : Continuous cas := by unfold cas; fun_prop
def H0 (f : S E) : S E := (Euc.k E)⁻¹ • (ft (cx f)).postcompCLM (Complex.reCLM - Complex.imCLM)
lemma casw (p : E) : Wt fun x => cas (dot p x) := ((Pol.const 2).le (Continuous.measurable (by fun_prop)) fun _ => cas_le _).wt
lemma H0_eq (f : S E) (p) : H0 f p = (Euc.k E)⁻¹ * LI (fun x => cas (dot p x)) f := by
  change _ * (Complex.reCLM - Complex.imCLM) (ft (cx f) p) = _
  --> ⊢ (Euc.k E)⁻¹ * (Complex.reCLM - Complex.imCLM) ((ft (cx f)) p) = (Euc.k E)⁻¹ * (LI fun x => cas (dot p x)) f
  rw [ft_eq, fto, ← ContinuousLinearMap.integral_comp_comm _ (fti (cx f).integrable p), LI_eq (casw p)]
  --> ⊢ (Euc.k E)⁻¹ * ∫ (x : E), (Complex.reCLM - Complex.imCLM) (Complex.exp (-Complex.I * ↑(dot p x)) * (cx f) x) = (Euc.k E)⁻¹ * ∫ (x : E), cas (dot p x) * f x
  simp [Complex.exp_re, Complex.exp_im, cas, add_mul]
/-- The Hartley transform. -/
def H : S E →ₗ[ℝ] S E where
  toFun := H0
  map_add' f g := by ext; /-> x✝ : E  ⊢ (H0 (f + g)) x✝ = (H0 f + H0 g) x✝ -/ simp [H0_eq, mul_add]
  map_smul' c f := by ext; /-> x✝ : E  ⊢ (H0 (c • f)) x✝ = ((RingHom.id ℝ) c • H0 f) x✝ -/ simp [H0_eq, mul_left_comm]
lemma H_eq (f : S E) (p) : H f p = (Euc.k E)⁻¹ * ∫ x, cas (dot p x) * f x := by rw [← LI_eq (casw p)]; /-> ⊢ (H f) p = (Euc.k E)⁻¹ * (LI fun x => cas (dot p x)) f -/ exact H0_eq f p
lemma H_ft (f : S E) (p) : H f p = (Euc.k E)⁻¹ * ((ft (cx f) p).re - (ft (cx f) p).im) := rfl
def Kf (w : E → ℝ) : S E →ₗ[ℝ] S E →ₗ[ℝ] ℝ := (Wf w).compl₁₂ H H
lemma Kf_eq (w : E → ℝ) (f g) : Kf w f g = Wf w (H f) (H g) := rfl
lemma Kf_s (w : E → ℝ) (f g) : Kf w f g = Kf w g f := Wf_s _ _ _
lemma hK (h : Wt w) (f g : S E) : HI (fun x => w x * (H f x * H g x)) (Kf w f g) := hW h _ _
lemma HI.ng {a} (h : HI u a) : HI (fun x => u (-x)) a := ⟨h.1.comp_neg, by rw [integral_neg_eq_self, h.2]⟩
lemma Kf_ft (h : Wt w) (e : ∀ x, w (-x) = w x) (f : S E) : HI (fun p => w p * ‖ft (cx f) p‖^2) (Euc.k E^2 * Kf w f f) := by
  refine (((hK h f f).add (hK h f f).ng).mul (Euc.k E^2/2)).cg (fun p => ?_) (by ring)
  --> p : E
  --> ⊢ Euc.k E ^ 2 / 2 * (w p * ((H f) p * (H f) p) + w (-p) * ((H f) (-p) * (H f) (-p))) = w p * ‖(ft (cx f)) p‖ ^ 2
  have : ft (cx f) (-p) = starRingEnd ℂ (ft (cx f) p) := by
    have := ft_conj (cx f) (-p)
    --> this : fto dot (fun x => (starRingEnd ℂ) ((cx f) x)) (-p) = (starRingEnd ℂ) (fto dot (⇑(cx f)) (- -p))
    simp only [cx_ap, Complex.conj_ofReal, neg_neg] at this
    --> this : fto dot (fun x => ↑(f x)) (-p) = (starRingEnd ℂ) (fto dot (⇑(cx f)) p)
    rw [ft_eq]; /-> ⊢ fto dot (⇑(cx f)) (-p) = (starRingEnd ℂ) (fto dot (⇑(cx f)) p) -/ exact this
  have k := Euc.kp (E := E)
  --> k : 0 < Euc.k E
  simp only [H_ft, this, e, Complex.sq_norm, Complex.normSq_apply, Complex.conj_re, Complex.conj_im]; field_simp; /-> ⊢ w p * ((((ft (cx f)) p).re - ((ft (cx f)) p).im) ^ 2 + (((ft (cx f)) p).re - -((ft (cx f)) p).im) ^ 2) = 2 * w p * (((ft (cx f)) p).re ^ 2 + ((ft (cx f)) p).im ^ 2) -/ ring
lemma H_sym (f g : S E) : ip g (H f) = ip f (H g) := by
  simp only [← (hI _ _).2, H_eq, mul_left_comm _ (Euc.k E)⁻¹, integral_const_mul]
  --> ⊢ (Euc.k E)⁻¹ * ∫ (a : E), g a * ∫ (x : E), cas (dot a x) * f x = (Euc.k E)⁻¹ * ∫ (a : E), f a * ∫ (x : E), cas (dot a x) * g x
  rw [kflip f.integrable g.integrable cas cas_c cas_le]
@[simp] lemma H_ip (f g : S E) : ip (H f) (H g) = ip f g := by
  have h (f : S E) : ip (H f) (H f) = ip f f := by
    have := (Kf_ft (.const 1) (by simp) f).2
    --> this : ∫ (x : E), (fun p => 1 * ‖(ft (cx f)) p‖ ^ 2) x = Euc.k E ^ 2 * ((Kf fun x => 1) f) f
    simp only [one_mul, planch, cx_ap] at this
    --> this : Euc.k E ^ 2 * ∫ (x : E), ‖↑(f x)‖ ^ 2 = Euc.k E ^ 2 * ((Kf fun x => 1) f) f
    rw [← (hI f f).2]
    --> ⊢ (ip (H f)) (H f) = ∫ (x : E), (fun x => f x * f x) x
    exact (mul_left_cancel₀ (pow_pos Euc.kp 2).ne' this).symm.trans (by simp [sq])
  have := h (f+g)
  --> this : (ip (H (f + g))) (H (f + g)) = (ip (f + g)) (f + g)
  simp only [map_add, LinearMap.add_apply, h, ip_s g f, ip_s (H g) (H f)] at this; /-> this : (ip f) f + (ip (H f)) (H g) + ((ip (H f)) (H g) + (ip g) g) = (ip f) f + (ip f) g + ((ip f) g + (ip g) g) -/ linarith
@[simp] lemma HH (f : S E) : H (H f) = f := by
  refine sub_eq_zero.1 (ip_zero ?_)
  --> ⊢ (ip (H (H f) - f)) (H (H f) - f) = 0
  simp only [map_sub, LinearMap.sub_apply, H_ip, ip_s (H (H f)) f, H_sym (H f) f]; /-> ⊢ (ip f) f - (ip f) f - ((ip f) f - (ip f) f) = 0 -/ ring
end
def pb {E : Type} [NormedAddCommGroup E] [NormedSpace ℝ E] {F : Type} [NormedAddCommGroup F] [NormedSpace ℝ F] (e : E ≃L[ℝ] F) : S F →ₗ[ℝ] S E :=
  (SchwartzMap.compCLMOfContinuousLinearEquiv ℝ e).toLinearMap
@[simp] lemma pb_ap {E : Type} [NormedAddCommGroup E] [NormedSpace ℝ E] {F : Type} [NormedAddCommGroup F] [NormedSpace ℝ F] (e : E ≃L[ℝ] F) (f x) : pb e f x = f (e x) := rfl
section
variable {E : Type} [NormedAddCommGroup E] [NormedSpace ℝ E] [FiniteDimensional ℝ E] [MeasureSpace E] [BorelSpace E]
  [(volume : Measure E).IsAddHaarMeasure] [Euc E] {u v w : E → ℝ}
lemma inv_mp (e : E ≃L[ℝ] E) (h : ∀ x, e (e x) = x) : MeasurePreserving e := by
  refine ⟨e.continuous.measurable, ?_⟩
  --> ⊢ Measure.map (⇑e) volume = volume
  have d : LinearMap.det e.toLinearEquiv.toLinearMap * LinearMap.det e.toLinearEquiv.toLinearMap = 1 := by
    rw [← LinearMap.det_comp, ← LinearMap.det_id (A := ℝ) (M := E)]; congr 1; ext x; /-> x : E  ⊢ (↑↑e ∘ₗ ↑↑e) x = LinearMap.id x -/ exact h x
  refine (Measure.map_linearMap_addHaar_eq_smul_addHaar volume (left_ne_zero_of_mul_eq_one d)).trans ?_
  --> ⊢ ENNReal.ofReal |(LinearMap.det ↑↑e)⁻¹| • volume = volume
  rcases mul_self_eq_one_iff.1 d with d|d <;> rw [d] <;> simp
lemma HI.inv {a} (k : HI u a) (e : E ≃L[ℝ] E) (h : ∀ x, e (e x) = x) : HI (fun x => u (e x)) a :=
  ⟨(inv_mp e h).integrable_comp_of_integrable k.1, ((inv_mp e h).integral_comp e.toHomeomorph.measurableEmbedding u).trans k.2⟩
lemma Wf_pb (e : E ≃L[ℝ] E) (h : ∀ x, e (e x) = x) (a : Wt u) (b : Wt v) (c : ∀ x, u x = v (e x)) (f g) : Wf u (pb e f) (pb e g) = Wf v f g :=
  (hW a _ _).eq ((hW b f g).inv e h) (by simp [c])
lemma ip_pb (e : E ≃L[ℝ] E) (h : ∀ x, e (e x) = x) (f g) : ip (pb e f) (pb e g) = ip f g := Wf_pb e h (.const _) (.const _) (by simp) f g
lemma H_pb (e : E ≃L[ℝ] E) (h : ∀ x, e (e x) = x) (d : ∀ x y, dot (e x) (e y) = dot x y) (f) : H (pb e f) = pb e (H f) := by
  ext p; simp only [pb_ap, H_eq]
  --> p : E
  --> ⊢ (Euc.k E)⁻¹ * ∫ (x : E), cas (dot p x) * f (e x) = (Euc.k E)⁻¹ * ∫ (x : E), cas (dot (e p) x) * f x
  rw [← (inv_mp e h).integral_comp e.toHomeomorph.measurableEmbedding (fun x => cas (dot (e p) x) * f x)]; /-> ⊢ (Euc.k E)⁻¹ * ∫ (x : E), cas (dot p x) * f (e x) = (Euc.k E)⁻¹ * ∫ (x : E), cas (dot (e p) (e x)) * f (e x) -/ simp [d]
end
end FileA
section FileB
open Euc (dot)
abbrev S1 := S Space
def ev (k : Fin 3) : Space := EuclideanSpace.single k 1
lemma nsq (x : Space) : ‖x‖^2 = ∑ k, x k^2 := by simp [EuclideanSpace.norm_sq_eq]
lemma inn (x y : Space) : ⟪x,y⟫ = ∑ k, x k * y k := by simp [PiLp.inner_apply, mul_comm]
@[simp] lemma inn_ev (x : Space) (k) : ⟪x, ev k⟫ = x k := by simp [inn, ev]
lemma ae0 : ∀ᵐ x : Space, x ≠ 0 := by simp [ae_iff]
def ir (x : Space) : ℝ := ‖x‖⁻¹
lemma ir_pos (x) : 0 ≤ ir x := by unfold ir; positivity
@[fun_prop] lemma ir_m : Measurable ir := by unfold ir; fun_prop
lemma ir2w : Wt fun x => ir x^2 := by
  refine ⟨2, (integrable_fun_norm_addHaar volume (f := fun r => r⁻¹^2/(1+r)^2)).2 ?_⟩
  --> ⊢ IntegrableOn (fun y => y ^ (Module.finrank ℝ Space - 1) • (y⁻¹ ^ 2 / (1 + y) ^ 2)) (Ioi 0) volume
  refine (integrable_one_add_norm (E := ℝ) (r := 2) (by simp)).integrableOn.congr_fun (fun r (h : 0 < r) => ?_) measurableSet_Ioi
  --> r : ℝ;  h : 0 < r
  --> ⊢ (fun x => (1 + ‖x‖) ^ (-2)) r = r ^ (Module.finrank ℝ Space - 1) • (r⁻¹ ^ 2 / (1 + r) ^ 2)
  simp [abs_of_pos h]; /-> ⊢ ((1 + r) ^ 2)⁻¹ = r ^ 2 * ((r ^ 2)⁻¹ / (1 + r) ^ 2) -/ field_simp
@[fun_prop] lemma irw : Wt ir := (ir2w.add (.const 1)).le ir_m fun x => by rw [abs_of_nonneg (ir_pos x)]; /-> ⊢ ir x ≤ ir x ^ 2 + 1 -/ nlinarith [sq_nonneg (ir x-1)]
lemma r2w : Wt fun x : Space => ‖x‖^2 := (Pol.norm.pow 2).wt
@[fun_prop] lemma cpol (k : Fin 3) : Pol fun x : Space => x k := Pol.norm.le (by fun_prop) fun x => PiLp.norm_apply_le x k
def un (k : Fin 3) (x : Space) := x k * ir x
@[fun_prop] lemma unp (k) : Pol (un k) := (Pol.const 1).le (by unfold un; fun_prop) fun x => by
  --> ⊢ |un k x| ≤ 1
  rw [un, abs_mul, abs_of_nonneg (ir_pos x)]; /-> ⊢ |x.ofLp k| * ir x ≤ 1 -/ exact div_le_one_of_le₀ (PiLp.norm_apply_le x k) (norm_nonneg x)
lemma uns {x : Space} (h : x ≠ 0) : un 0 x^2+un 1 x^2+un 2 x^2 = 1 := by
  have := nsq x; have h := norm_pos_iff.2 h
  --> this : ‖x‖ ^ 2 = ∑ k, x.ofLp k ^ 2;  h : 0 < ‖x‖
  simp only [un, ir, Fin.sum_univ_three] at *; field_simp; /-> this : ‖x‖ ^ 2 = x.ofLp 0 ^ 2 + x.ofLp 1 ^ 2 + x.ofLp 2 ^ 2  ⊢ x.ofLp 0 ^ 2 + x.ofLp 1 ^ 2 + x.ofLp 2 ^ 2 = ‖x‖ ^ 2 -/ linarith
def LD (k : Fin 3) (f g : Space → ℝ) := ∀ x ≠ 0, HasDerivAt (fun t : ℝ => f (x + t • ev k)) (g x) 0
section
variable {k : Fin 3} {f g u v : Space → ℝ}
lemma LD.mul (h : LD k f g) (l : LD k u v) : LD k (fun x => f x*u x) fun x => g x*u x+f x*v x := fun x n => by simpa using (h x n).fun_mul (l x n)
lemma LD.add (h : LD k f g) (l : LD k u v) : LD k (fun x => f x+u x) fun x => g x+v x := fun x n => (h x n).add (l x n)
lemma LD.sm (h : LD k f g) (c : ℝ) : LD k (fun x => c*f x) fun x => c*g x := fun x n => (h x n).const_mul c
lemma LD.cg (h : LD k f g) (e : ∀ x ≠ 0, g x = v x) : LD k f v := fun x n => e x n ▸ h x n
lemma LD.comp (h : LD k f g) {F G : ℝ → ℝ} (d : ∀ t, HasDerivAt F (G t) t) : LD k (fun x => F (f x)) fun x => G (f x)*g x :=
  fun x n => (d (f x)).comp_of_eq 0 (h x n) (by simp)
lemma ldi (k) (u : Space) : LD k (fun x => ⟪u,x⟫) fun _ => u k := fun x _ => by
  --> ⊢ HasDerivAt (fun t => (fun x => ⟪u, x⟫) (x + t • ev k)) ((fun x => u.ofLp k) x) 0
  simpa [inner_add_right, inner_smul_right] using hasDerivAt_mul_const (x := (0:ℝ)) (u k)
lemma ldn (k) : LD k (fun x => ‖x‖) (un k) := fun x n => by
  --> ⊢ HasDerivAt (fun t => (fun x => ‖x‖) (x + t • ev k)) (un k x) 0
  have := ((((hasDerivAt_id (0:ℝ)).smul_const (ev k)).const_add x).norm_sq).sqrt (by simpa using n)
  --> this : HasDerivAt (fun y => √(‖x + id y • ev k‖ ^ 2)) (2 * ⟪x + id 0 • ev k, 1 • ev k⟫ / (2 * √(‖x + id 0 • ev k‖ ^ 2))) 0
  simp at this; /-> this : HasDerivAt (fun y => ‖x + y • ev k‖) (2 * x.ofLp k / (2 * ‖x‖)) 0 -/ exact this.congr_deriv (by simp only [un, ir]; /-> ⊢ 2 * x.ofLp k / (2 * ‖x‖) = x.ofLp k * ‖x‖⁻¹ -/ ring)
lemma ldr (k) : LD k ir fun x => -un k x*ir x^2 := fun x n => by
  --> ⊢ HasDerivAt (fun t => ir (x + t • ev k)) ((fun x => -un k x * ir x ^ 2) x) 0
  exact ((ldn k x n).fun_inv (by simpa using n)).congr_deriv (by simp [ir, div_eq_mul_inv])
lemma ldu (k) : LD k (un k) fun x => (1-un k x^2)*ir x := by
  have : LD k (fun x => x k) fun _ => 1 := fun x _ => by simpa [ev] using (hasDerivAt_id' (0:ℝ)).const_add (x k)
  --> this : LD k (fun x => x.ofLp k) fun x => 1
  exact (this.mul (ldr k)).cg fun x _ => by simp only [un]; /-> x : Space;  x✝ : x ≠ 0  ⊢ 1 * ir x + x.ofLp k * (-(x.ofLp k * ir x) * ir x ^ 2) = (1 - (x.ofLp k * ir x) ^ 2) * ir x -/ ring
def pd (k : Fin 3) : S1 →ₗ[ℝ] S1 := (LineDeriv.lineDerivOpCLM ℝ S1 (ev k)).toLinearMap
lemma lds' (k) (f : S1) (x) : HasLineDerivAt ℝ f (pd k f x) x (ev k) := f.differentiableAt.hasFDerivAt.hasLineDerivAt _
lemma lds (k) (f : S1) : LD k (fun x => f x) (fun x => pd k f x) := fun x _ => lds' k f x
lemma LD.zero (h : LD k f g) (i : Integrable f) (j : Integrable g) : HI g 0 := …  -- left out, as it's proved elsewhere
end
def Gr (f : S1) := ∑ k, ip (pd k f) (pd k f)
lemma hardy (f : S1) : Wf (fun x => ir x^2) f f ≤ 4 * Gr f := by
  have d := sdec f
  --> d : Dec fun x => f x
  have h (k) := (((ldr k).mul ((ldu k).mul ((lds k f).mul (lds k f)))).cg
    (v := fun x => ir x^2*((1-2*un k x^2)*(f x*f x)) + ir x*(2*un k x*(f x*pd k f x))) (by intros; ring)).zero (irw.int (.mul' (unp k) (d.mul2 d)))
    ((ir2w.int (.mul' (by fun_prop) (d.mul2 d))).add (irw.int (.mul' (by fun_prop) (d.mul2 (sdec _)))))
  --> h : ∀ (k : Fin 3), HI (fun x => ir x ^ 2 * ((1 - 2 * un k x ^ 2) * (f x * f x)) + ir x * (2 * un k x * (f x * ((pd k) f) x))) 0
  have := (hW ir2w f f).ale (((HI.fs fun k => hI (pd k f) (pd k f)).mul 4).add ((HI.fs h).mul 2)) (by
    --> ⊢ ∀ᵐ (x : Space), ir x ^ 2 * (f x * f x) ≤ 4 * ∑ i, ((pd i) f) x * ((pd i) f) x + 2 * ∑ i, (ir x ^ 2 * ((1 - 2 * un i x ^ 2) * (f x * f x)) + ir x * (2 * un i x * (f x * ((pd i) f) x)))
    filter_upwards [ae0] with x n
    --> x : Space;  n : x ≠ 0
    have s (k) := sq_nonneg (2*pd k f x+ir x*un k x*f x)
    --> s : ∀ (k : Fin 3), 0 ≤ (2 * ((pd k) f) x + ir x * un k x * f x) ^ 2
    simp only [Fin.sum_univ_three]
    --> ⊢ ir x ^ 2 * (f x * f x) ≤ 4 * (((pd 0) f) x * ((pd 0) f) x + ((pd 1) f) x * ((pd 1) f) x + ((pd 2) f) x * ((pd 2) f) x) + 2 * (ir x ^ 2 * ((1 - 2 * un 0 x ^ 2) * (f x * f x)) + ir x * (2 * un 0 x * (f x * ((pd 0) f) x)) + (ir x ^ 2 * ((1 - 2 * un 1 x ^ 2) * (f x * f x)) + ir x * (2 * un 1 x * (f x * ((pd 1) f) x))) + (ir x ^ 2 * ((1 - 2 * un 2 x ^ 2) * (f x * f x)) + ir x * (2 * un 2 x * (f x * ((pd 2) f) x))))
    linear_combination s 0+s 1+s 2+5*(ir x*f x)^2*uns n)
  --> this : ((Wf fun x => ir x ^ 2) f) f ≤ 4 * ∑ i, (ip ((pd i) f)) ((pd i) f) + 2 * ∑ i, 0
  simpa [Gr] using this
lemma H_pd (k) (f : S1) (p) : H (pd k f) p = -p k * H f (-p) := by
  have d (t) : HasDerivAt cas (cas (-t)) t := ((hasDerivAt_cos t).add (hasDerivAt_sin t)).congr_deriv (by simp [cas]; /-> t : ℝ  ⊢ -sin t + cos t = cos t + -sin t -/ ring)
  have i := ((casw (-p)).int (sdec f)).const_mul (p k); have j := (casw p).int (sdec (pd k f))
  --> i : Integrable (fun x => p.ofLp k * (cas (dot (-p) x) * f x)) volume
  --> j : Integrable (fun x => cas (dot p x) * ((pd k) f) x) volume
  have := (((((ldi k p).comp d).mul (lds k f)).cg (by intros; simp [dot1]; ring)).zero ((casw p).int (sdec f)) (i.add j)).2
  --> this : ∫ (x : Space), ((fun x => p.ofLp k * (cas (dot (-p) x) * f x)) + fun x => cas (dot p x) * ((pd k) f) x) x = 0
  rw [integral_add' i j, integral_const_mul] at this
  --> this : (p.ofLp k * ∫ (a : Space), cas (dot (-p) a) * f a) + ∫ (a : Space), cas (dot p a) * ((pd k) f) a = 0
  rw [H_eq, H_eq]; /-> ⊢ (Euc.k Space)⁻¹ * ∫ (x : Space), cas (dot p x) * ((pd k) f) x = -p.ofLp k * ((Euc.k Space)⁻¹ * ∫ (x : Space), cas (dot (-p) x) * f x) -/ linear_combination (Euc.k Space)⁻¹*this
lemma Gr_eq (f : S1) : Gr f = Kf (fun p => ‖p‖^2) f f := by
  simp only [Gr, ← H_ip (pd _ f)]
  --> ⊢ ∑ x, (ip (H ((pd x) f))) (H ((pd x) f)) = ((Kf fun p => ‖p‖ ^ 2) f) f
  exact (HI.fs fun k => hI _ _).eq (hK r2w f f).ng fun p => by simp only [H_pd, norm_neg, nsq, Fin.sum_univ_three]; /-> p : Space  ⊢ -p.ofLp 0 * (H f) (-p) * (-p.ofLp 0 * (H f) (-p)) + -p.ofLp 1 * (H f) (-p) * (-p.ofLp 1 * (H f) (-p)) + -p.ofLp 2 * (H f) (-p) * (-p.ofLp 2 * (H f) (-p)) = (p.ofLp 0 ^ 2 + p.ofLp 1 ^ 2 + p.ofLp 2 ^ 2) * ((H f) (-p) * (H f) (-p)) -/ ring
lemma lowp {d : ℝ} (h : 0 < d) : ∃ L : S1 →ₗ[ℝ] S1, ∀ f p, H (L f) p = d/(d+‖p‖^2) * H f p := by
  have t : Function.HasTemperateGrowth fun p : Space => d/(d+‖p‖^2) := by
    convert (Function.hasTemperateGrowth_one_add_norm_sq_rpow Space (-1)).comp ((√d)⁻¹ • ContinuousLinearMap.id ℝ Space).hasTemperateGrowth using 1 <;> try rfl
    --> ⊢ (fun p => d / (d + ‖p‖ ^ 2)) = (fun x => (1 + ‖x‖ ^ 2) ^ (-1)) ∘ ⇑((√d)⁻¹ • ContinuousLinearMap.id ℝ Space)
    ext p; simp [rpow_neg_one, norm_smul, mul_pow, sq_sqrt h.le]; /-> p : Space  ⊢ d / (d + ‖p‖ ^ 2) = (1 + d⁻¹ * ‖p‖ ^ 2)⁻¹ -/ field_simp
  exact ⟨H ∘ₗ (SchwartzMap.smulLeftCLM ℝ fun p : Space => d/(d+‖p‖^2)).toLinearMap ∘ₗ H, fun f p => by simp [SchwartzMap.smulLeftCLM_apply_apply t]⟩
lemma lorw {b : Space → ℝ} (m : Measurable b) (s : ℝ) : Wt fun x => (1+(b x*s)^2)⁻¹ := (Wt.const 1).le (by fun_prop) fun x => by
  --> ⊢ |(1 + (b x * s) ^ 2)⁻¹| ≤ 1
  rw [abs_of_pos (by positivity)]; /-> ⊢ (1 + (b x * s) ^ 2)⁻¹ ≤ 1 -/ exact inv_le_one_of_one_le₀ (by simp [sq_nonneg])
lemma lor {b : Space → ℝ} (m : Measurable b) (p : ∀ x ≠ 0, 0 < b x) (w : Wt fun x => (b x)⁻¹) (f : S1) :
    IntegrableOn (fun s => Wf (fun x => (1+(b x*s)^2)⁻¹) f f) (Ioi 0) ∧ ∫ s in Ioi 0, Wf (fun x => (1+(b x*s)^2)⁻¹) f f = π/2*Wf (fun x => (b x)⁻¹) f f := by
  have h := ((hW w f f).mul (π/2)).ae (g := fun x => ∫ s in Ioi 0, (1+(b x*s)^2)⁻¹*(f x*f x)) (by
    --> ⊢ ∀ᵐ (x : Space), π / 2 * ((b x)⁻¹ * (f x * f x)) = ∫ (s : ℝ) in Ioi 0, (1 + (b x * s) ^ 2)⁻¹ * (f x * f x)
    filter_upwards [ae0] with x n
    --> x : Space;  n : x ≠ 0
    rw [integral_mul_const, integral_comp_mul_left_Ioi (fun s => (1+s^2)⁻¹) _ (p x n)]; simp; /-> ⊢ π / 2 * ((b x)⁻¹ * (f x * f x)) = (b x)⁻¹ * (π / 2) * (f x * f x) -/ ring)
  --> h : HI (fun x => ∫ (s : ℝ) in Ioi 0, (1 + (b x * s) ^ 2)⁻¹ * (f x * f x)) (π / 2 * ((Wf fun x => (b x)⁻¹) f) f)
  have := f.continuous.measurable
  --> this : Measurable ⇑f
  have i : Integrable (Function.uncurry fun x s => (1+(b x*s)^2)⁻¹*(f x*f x)) (volume.prod (volume.restrict (Ioi 0))) := by
    rw [integrable_prod_iff (Measurable.aestronglyMeasurable (by fun_prop))]
    --> ⊢ (∀ᵐ (x : Space), Integrable (fun y => Function.uncurry (fun x s => (1 + (b x * s) ^ 2)⁻¹ * (f x * f x)) (x, y)) (volume.restrict (Ioi 0))) ∧ Integrable (fun x => ∫ (y : ℝ) in Ioi 0, ‖Function.uncurry (fun x s => (1 + (b x * s) ^ 2)⁻¹ * (f x * f x)) (x, y)‖) volume
    refine ⟨ae0.mono fun x n => ((integrable_inv_one_add_sq.comp_mul_left' (p x n).ne').mul_const (f x*f x)).integrableOn, h.1.congr (.of_forall fun x => ?_)⟩
    --> x : Space  ⊢ (fun x => ∫ (s : ℝ) in Ioi 0, (1 + (b x * s) ^ 2)⁻¹ * (f x * f x)) x = … x
    dsimp only [Function.uncurry]; congr 1; ext s; /-> s : ℝ  ⊢ (1 + (b x * s) ^ 2)⁻¹ * (f x * f x) = ‖(1 + (b x * s) ^ 2)⁻¹ * (f x * f x)‖ -/ rw [← sq, norm_of_nonneg (by positivity)]
  simp only [Wf_eq (lorw m _)]
  --> ⊢ IntegrableOn (fun s => ∫ (x : Space), (1 + (b x * s) ^ 2)⁻¹ * (f x * f x)) (Ioi 0) volume ∧ ∫ (s : ℝ) in Ioi 0, ∫ (x : Space), (1 + (b x * s) ^ 2)⁻¹ * (f x * f x) = π / 2 * ((Wf fun x => (b x)⁻¹) f) f
  exact ⟨i.integral_prod_right, by rw [← integral_integral_swap i, h.2]⟩
lemma kato (f : S1) : Wf ir f f ≤ 2 * Kf (fun p => ‖p‖) f f := by
  have m : Measurable fun x : Space => 2*‖x‖ := by fun_prop
  have w : Wt fun x : Space => (2*‖x‖)⁻¹ := by simp only [mul_inv]; /-> ⊢ Wt fun x => 2⁻¹ * ‖x‖⁻¹ -/ exact .mul' (.const _) irw
  have a := lor m (by simp) w f
  --> a : IntegrableOn (fun s => ((Wf fun x => (1 + (2 * ‖x‖ * s) ^ 2)⁻¹) f) f) (Ioi 0) volume ∧ ∫ (s : ℝ) in Ioi 0, ((Wf fun x => (1 + (2 * ‖x‖ * s) ^ 2)⁻¹) f) f = π / 2 * ((Wf fun x => (2 * ‖x‖)⁻¹) f) f
  have b := lor ir_m (by simp [ir]) (by simpa [ir] using Pol.norm.wt) (H f)
  --> b : IntegrableOn (fun s => ((Wf fun x => (1 + (ir x * s) ^ 2)⁻¹) (H f)) (H f)) (Ioi 0) volume ∧ ∫ (s : ℝ) in Ioi 0, ((Wf fun x => (1 + (ir x * s) ^ 2)⁻¹) (H f)) (H f) = π / 2 * ((Wf fun x => (ir x)⁻¹) (H f)) (H f)
  have := setIntegral_mono_on a.1 b.1 measurableSet_Ioi fun s (h : 0 < s) => by
    --> s : ℝ;  h : 0 < s
    --> ⊢ ((Wf fun x => (1 + (2 * ‖x‖ * s) ^ 2)⁻¹) f) f ≤ ((Wf fun x => (1 + (ir x * s) ^ 2)⁻¹) (H f)) (H f)
    obtain ⟨L,l⟩ := lowp (pow_pos h 2)
    --> L : S1 →ₗ[ℝ] S1;  l : ∀ (f : S1) (p : Space), (H (L f)) p = s ^ 2 / (s ^ 2 + ‖p‖ ^ 2) * (H f) p
    have A := (hW (lorw m s) f f).ale (((hW ir2w (L f) (L f)).mul (1/(4*s^2))).add (hI (f-L f) (f-L f))) (by
      --> ⊢ ∀ᵐ (x : Space), (1 + (2 * ‖x‖ * s) ^ 2)⁻¹ * (f x * f x) ≤ 1 / (4 * s ^ 2) * (ir x ^ 2 * ((L f) x * (L f) x)) + (f - L f) x * (f - L f) x
      filter_upwards [ae0] with x n
      --> x : Space;  n : x ≠ 0
      have n := norm_pos_iff.2 n
      --> n : 0 < ‖x‖
      simp only [ir, SchwartzMap.sub_apply]; field_simp
      --> ⊢ ‖x‖ ^ 2 * s ^ 2 * f x ^ 2 * 4 ≤ (1 + 2 ^ 2 * ‖x‖ ^ 2 * s ^ 2) * ((L f) x ^ 2 + ‖x‖ ^ 2 * s ^ 2 * 4 * (f x - (L f) x) ^ 2)
      nlinarith [sq_nonneg (L f x-4*‖x‖^2*s^2*(f x-L f x))])
    --> A : ((Wf fun x => (1 + (2 * ‖x‖ * s) ^ 2)⁻¹) f) f ≤ 1 / (4 * s ^ 2) * ((Wf fun x => ir x ^ 2) (L f)) (L f) + (ip (f - L f)) (f - L f)
    have B := (((hK r2w (L f) (L f)).mul (1/s^2)).add (hI (H (f-L f)) (H (f-L f)))).ale (hK (lorw ir_m s) f f) (by
      --> ⊢ ∀ᵐ (x : Space), 1 / s ^ 2 * (‖x‖ ^ 2 * ((H (L f)) x * (H (L f)) x)) + (H (f - L f)) x * (H (f - L f)) x ≤ (1 + (ir x * s) ^ 2)⁻¹ * ((H f) x * (H f) x)
      filter_upwards [ae0] with x n
      --> x : Space;  n : x ≠ 0
      have n := norm_pos_iff.2 n
      --> n : 0 < ‖x‖
      simp only [ir, map_sub, SchwartzMap.sub_apply, l]; apply le_of_eq; field_simp; /-> ⊢ (H f) x ^ 2 * (s ^ 2 * ‖x‖ ^ 2 + (s ^ 2 + ‖x‖ ^ 2 - s ^ 2) ^ 2) * (‖x‖ ^ 2 + s ^ 2) = ‖x‖ ^ 2 * (s ^ 2 + ‖x‖ ^ 2) ^ 2 * (H f) x ^ 2 -/ ring)
    --> B : 1 / s ^ 2 * ((Kf fun x => ‖x‖ ^ 2) (L f)) (L f) + (ip (H (f - L f))) (H (f - L f)) ≤ ((Kf fun x => (1 + (ir x * s) ^ 2)⁻¹) f) f
    rw [H_ip, ← Gr_eq, Kf_eq] at B
    --> B : 1 / s ^ 2 * Gr (L f) + (ip (f - L f)) (f - L f) ≤ ((Wf fun x => (1 + (ir x * s) ^ 2)⁻¹) (H f)) (H f)
    linear_combination A+B+1/(4*s^2)*hardy (L f)
  --> this : ∫ (x : ℝ) in Ioi 0, ((Wf fun x_1 => (1 + (2 * ‖x_1‖ * x) ^ 2)⁻¹) f) f ≤ ∫ (x : ℝ) in Ioi 0, ((Wf fun x_1 => (1 + (ir x_1 * x) ^ 2)⁻¹) (H f)) (H f)
  rw [a.2, b.2, mul_le_mul_iff_right₀ (by positivity)] at this
  --> this : ((Wf fun x => (2 * ‖x‖)⁻¹) f) f ≤ ((Wf fun x => (ir x)⁻¹) (H f)) (H f)
  have e := (hW irw f f).eq ((hW w f f).mul 2) fun x => by unfold ir; /-> x : Space  ⊢ ‖x‖⁻¹ * (f x * f x) = 2 * ((2 * ‖x‖)⁻¹ * (f x * f x)) -/ ring
  --> e : ((Wf ir) f) f = 2 * ((Wf fun x => (2 * ‖x‖)⁻¹) f) f
  simp only [ir, inv_inv] at this
  --> this : ((Wf fun x => (2 * ‖x‖)⁻¹) f) f ≤ ((Wf fun x => ‖x‖) (H f)) (H f)
  rw [Kf_eq]; /-> ⊢ ((Wf ir) f) f ≤ 2 * ((Wf fun p => ‖p‖) (H f)) (H f) -/ linarith

section
variable {V : Type} [AddCommGroup V] [Module ℝ V] (B M : V →ₗ[ℝ] V →ₗ[ℝ] ℝ) (κ : ℝ) (ψ : V)
def EV (n : ℕ) : Submodule ℝ V where
  carrier := {w | (∀ g, B g w = 2*κ*(n+1)*M g w) ∧ (n < 2 → M ψ w = 0)}
  zero_mem' := by simp
  add_mem' a b := ⟨fun g => by simp [a.1, b.1, mul_add], fun h => by simp [a.2 h, b.2 h]⟩
  smul_mem' c _ a := ⟨fun g => by simp [a.1]; ring, fun h => by simp [a.2 h]⟩
def UV : ℕ → Submodule ℝ V
  | 0 => ⊥
  | n+1 => UV n ⊔ EV B M κ ψ n
variable {B M κ ψ}
lemma UV_solve (k : 0 < κ) (m n : ℕ) (h : n ≤ m) : ∀ v ∈ UV B M κ ψ n, ∃ u ∈ UV B M κ ψ n, (∀ g, B g u = 2*κ*(m+1)*M g u + M g v) ∧ (m < 2 → M ψ u = 0) := by
  induction n with
  --> h : 0 ≤ m  ⊢ ∀ v ∈ UV B M κ ψ 0, ∃ u ∈ UV B M κ ψ 0, …
  | zero => simp [UV]
  | succ n i =>
    --> i : n ≤ m → ∀ v ∈ UV B M κ ψ n, ∃ u ∈ UV B M κ ψ n, (∀ (g : V), (B g) u = 2 * κ * (↑m + 1) * (M g) u + (M g) v) ∧ (m < 2 → (M ψ) u = 0)
    --> h : n + 1 ≤ m  ⊢ ∀ v ∈ UV B M κ ψ (n + 1), ∃ u ∈ UV B M κ ψ (n + 1), …
    intro v hv
    --> v : V;  hv : v ∈ UV B M κ ψ (n + 1)
    obtain ⟨a,ha,b,hb,rfl⟩ := Submodule.mem_sup.1 hv
    --> a : V;  ha : a ∈ UV B M κ ψ n;  b : V;  hb : b ∈ EV B M κ ψ n;  hv : a + b ∈ UV B M κ ψ (n + 1)
    --> ⊢ ∃ u ∈ UV B M κ ψ (n + 1), (∀ (g : V), (B g) u = 2 * κ * (↑m + 1) * (M g) u + (M g) (a + b)) ∧ (m < 2 → (M ψ) u = 0)
    obtain ⟨u,hu,e,z⟩ := i (by omega) a ha
    --> u : V;  hu : u ∈ UV B M κ ψ n;  e : ∀ (g : V), (B g) u = 2 * κ * (↑m + 1) * (M g) u + (M g) a
    --> z : m < 2 → (M ψ) u = 0
    have : (n:ℝ)-m ≠ 0 := sub_ne_zero.2 (by norm_cast; /-> ⊢ ¬n = m -/ omega)
    exact ⟨u+(2*κ*(n-m))⁻¹ • b, Submodule.add_mem_sup hu (Submodule.smul_mem _ _ hb), fun g => by simp [e, hb.1]; field_simp; ring, fun l => by simp [z l, hb.2 (by omega)]⟩
lemma UV_step (k : 0 < κ) {n v w} (hv : v ∈ UV B M κ ψ n) (e : ∀ g, B g w = 2*κ*(n+1)*M g w + M g v) (z : n < 2 → M ψ w = 0) : w ∈ UV B M κ ψ (n+1) := by
  obtain ⟨u,hu,f,y⟩ := UV_solve k n n le_rfl v hv
  --> u : V;  hu : u ∈ UV B M κ ψ n;  f : ∀ (g : V), (B g) u = 2 * κ * (↑n + 1) * (M g) u + (M g) v
  --> y : n < 2 → (M ψ) u = 0
  exact Submodule.mem_sup.2 ⟨u,hu,w-u,⟨fun g => by simp [e,f]; ring, fun l => by simp [z l, y l]⟩, by simp⟩
lemma UV_bd (k : 0 < κ) (bs : ∀ a b, B a b = B b a) (ms : ∀ a b, M a b = M b a) (mp : ∀ a, 0 ≤ M a a) (n) :
    ∀ w ∈ UV B M κ ψ n, ∃ v ∈ UV B M κ ψ n, B ψ v = 6*κ*M ψ w ∧ B v v ≤ 6*κ*M w w := by
  induction n with
  --> ⊢ ∀ w ∈ UV B M κ ψ 0, ∃ v ∈ UV B M κ ψ 0, (B ψ) v = 6 * κ * (M ψ) w ∧ (B v) v ≤ 6 * κ * (M w) w
  | zero => simp [UV]
  | succ n i =>
    --> i : ∀ w ∈ UV B M κ ψ n, ∃ v ∈ UV B M κ ψ n, (B ψ) v = 6 * κ * (M ψ) w ∧ (B v) v ≤ 6 * κ * (M w) w
    --> ⊢ ∀ w ∈ UV B M κ ψ (n + 1), ∃ v ∈ UV B M κ ψ (n + 1), (B ψ) v = 6 * κ * (M ψ) w ∧ (B v) v ≤ 6 * κ * (M w) w
    intro v hv
    --> v : V;  hv : v ∈ UV B M κ ψ (n + 1)
    --> ⊢ ∃ v_1 ∈ UV B M κ ψ (n + 1), (B ψ) v_1 = 6 * κ * (M ψ) v ∧ (B v_1) v_1 ≤ 6 * κ * (M v) v
    obtain ⟨a,ha,b,hb,rfl⟩ := Submodule.mem_sup.1 hv
    --> a : V;  ha : a ∈ UV B M κ ψ n;  b : V;  hb : b ∈ EV B M κ ψ n;  hv : a + b ∈ UV B M κ ψ (n + 1)
    --> ⊢ ∃ v ∈ UV B M κ ψ (n + 1), (B ψ) v = 6 * κ * (M ψ) (a + b) ∧ (B v) v ≤ 6 * κ * (M (a + b)) (a + b)
    obtain ⟨u,hu,e,z⟩ := i a ha
    --> u : V;  hu : u ∈ UV B M κ ψ n;  e : (B ψ) u = 6 * κ * (M ψ) a;  z : (B u) u ≤ 6 * κ * (M a) a
    have o (a) (ha : a ∈ UV B M κ ψ n) : M a b = 0 := by
      obtain ⟨u,_,f,_⟩ := UV_solve k n n le_rfl a ha
      --> hu : u✝ ∈ UV B M κ ψ n;  e : (B ψ) u✝ = 6 * κ * (M ψ) a✝;  z : (B u✝) u✝ ≤ 6 * κ * (M a✝) a✝
      --> f : ∀ (g : V), (B g) u = 2 * κ * (↑n + 1) * (M g) u + (M g) a;  right✝ : n < 2 → (M ψ) u = 0
      have := f b; rw [bs, hb.1, ms b, ms b] at this; /-> this : 2 * κ * (↑n + 1) * (M u) b = 2 * κ * (↑n + 1) * (M u) b + (M a) b -/ linarith
    have p := mul_nonneg k.le (mp b)
    --> p : 0 ≤ κ * (M b) b
    by_cases l : n < 2
    --> l : n < 2
    · exact ⟨u, Submodule.mem_sup_left hu, by simp [e, hb.2 l], by simp [ms b a, o a ha]; /-> ⊢ (B u) u ≤ 6 * κ * ((M a) a + (M b) b) -/ linarith⟩
    --> l : ¬n < 2
    have l : (2:ℝ) ≤ n := by norm_cast; /-> ⊢ 2 ≤ n -/ omega
    refine ⟨u+(3/(n+1):ℝ) • b, Submodule.add_mem_sup hu (Submodule.smul_mem _ _ hb), by simp [e, hb.1]; field_simp; ring, ?_⟩
    --> ⊢ (B (u + (3 / (↑n + 1)) • b)) (u + (3 / (↑n + 1)) • b) ≤ 6 * κ * (M (a + b)) (a + b)
    simp [ms b a, bs b u, hb.1, o a ha, o u hu]
    --> ⊢ (B u) u + 3 / (↑n + 1) * (3 / (↑n + 1) * (2 * κ * (↑n + 1) * (M b) b)) ≤ 6 * κ * ((M a) a + (M b) b)
    grw [z]; field_simp; /-> ⊢ 6 * (M a) a * (↑n + 1) + 3 ^ 2 * 2 * (M b) b ≤ 6 * (↑n + 1) * ((M a) a + (M b) b) -/ nlinarith [mp b]
end
lemma dec0 : Dec fun _ : Space => (0:ℝ) := sdec 0
def GS : Submodule ℝ ((Space → ℝ) × (Fin 3 → Space → ℝ)) where
  carrier := {f | Dec f.1 ∧ ∀ k, Dec (f.2 k) ∧ LD k f.1 (f.2 k)}
  zero_mem' := ⟨dec0, fun k => ⟨dec0, fun x _ => hasDerivAt_const _ _⟩⟩
  add_mem' a b := ⟨a.1.add b.1, fun k => ⟨(a.2 k).1.add (b.2 k).1, (a.2 k).2.add (b.2 k).2⟩⟩
  smul_mem' c _ a := ⟨.mul' (.const c) a.1, fun k => ⟨.mul' (.const c) (a.2 k).1, (a.2 k).2.sm c⟩⟩
lemma mkB {V : Type} [AddCommGroup V] [Module ℝ V] (F : V → V → Space → ℝ) (i : ∀ a b, Integrable (F a b)) (s : ∀ a b x, F a b x = F b a x)
    (ad : ∀ a b c x, F (a+b) c x = F a c x+F b c x) (sm : ∀ (t : ℝ) a b x, F (t • a) b x = t*F a b x) (p : ∀ a x, 0 ≤ F a a x) :
    ∃ B : V →ₗ[ℝ] V →ₗ[ℝ] ℝ, (∀ a b, HI (F a b) (B a b)) ∧ (∀ a b, B a b = B b a) ∧ ∀ a, 0 ≤ B a a :=
  ⟨.mk₂ ℝ (fun a b => ∫ x, F a b x) (by simp [ad, integral_add, i]) (by simp [sm, integral_const_mul])
    (fun a b c => by simp [s a, ad, integral_add, i]) (fun t a b => by simp [s a, sm, integral_const_mul]), fun a b => ⟨i a b, rfl⟩, fun a b => by simp [s a], fun a => integral_nonneg (p a)⟩
lemma decE {κ : ℝ} (h : 0 < κ) : Dec fun x : Space => rexp (-κ*‖x‖) := ⟨by fun_prop, fun k => ⟨k.factorial*rexp κ/κ^k, fun x => by
  --> ⊢ (1 + ‖x‖) ^ k * |(fun x => rexp (-κ * ‖x‖)) x| ≤ ↑k.factorial * rexp κ / κ ^ k
  have := pow_div_factorial_le_exp (κ*(1+‖x‖)) (by positivity) k
  --> this : (κ * (1 + ‖x‖)) ^ k / ↑k.factorial ≤ rexp (κ * (1 + ‖x‖))
  rw [mul_pow, mul_add, mul_one, exp_add, div_le_iff₀ (by positivity)] at this
  --> this : κ ^ k * (1 + ‖x‖) ^ k ≤ rexp κ * rexp (κ * ‖x‖) * ↑k.factorial
  rw [abs_exp, neg_mul, exp_neg]; field_simp; rw [mul_comm ‖x‖]; /-> ⊢ (1 + ‖x‖) ^ k * κ ^ k ≤ rexp (κ * ‖x‖) * ↑k.factorial * rexp κ -/ linarith⟩⟩
def WW (κ : ℝ) (u : Space) (m k : ℕ) (x : Space) := ⟪u,x⟫^m*‖x‖^k*rexp (-κ*‖x‖)
def dW (κ : ℝ) (u : Space) (m k : ℕ) (i : Fin 3) (x : Space) := m*u i*WW κ u (m-1) k x + un i x*(k*WW κ u m (k-1) x + -κ*WW κ u m k x)
@[fun_prop] lemma WWd {κ} (h : 0 < κ) (u m k) : Dec (WW κ u m k) := by
  refine .mul' (.mul (.pow ?_ _) (Pol.norm.pow _)) (decE h)
  --> ⊢ Pol (inner ℝ u)
  show Pol fun x => ⟪u,x⟫
  simp only [inn]; /-> ⊢ Pol fun x => ∑ x_1, u.ofLp x_1 * x.ofLp x_1 -/ exact Pol.sum _ fun i => (Pol.const _).mul (cpol i)
@[fun_prop] lemma dWd {κ} (h : 0 < κ) (u m k i) : Dec (dW κ u m k i) := by unfold dW; /-> ⊢ Dec fun x => ↑m * u.ofLp i * WW κ u (m - 1) k x + un i x * (↑k * WW κ u m (k - 1) x + -κ * WW κ u m k x) -/ fun_prop (disch := assumption)
lemma WWl (κ u m k i) : LD i (WW κ u m k) (dW κ u m k i) :=
  ((((ldi i u).comp (hasDerivAt_pow m)).mul ((ldn i).comp (hasDerivAt_pow k))).mul (((ldn i).sm (-κ)).comp hasDerivAt_exp)).cg fun x _ => by simp only [dW, WW]; /-> ⊢ (↑m * ⟪u, x⟫ ^ (m - 1) * u.ofLp i * ‖x‖ ^ k + ⟪u, x⟫ ^ m * (↑k * ‖x‖ ^ (k - 1) * un i x)) * rexp (-κ * ‖x‖) + ⟪u, x⟫ ^ m * ‖x‖ ^ k * (rexp (-κ * ‖x‖) * (-κ * un i x)) = ↑m * u.ofLp i * (⟪u, x⟫ ^ (m - 1) * ‖x‖ ^ k * rexp (-κ * ‖x‖)) + un i x * (↑k * (⟪u, x⟫ ^ m * ‖x‖ ^ (k - 1) * rexp (-κ * ‖x‖)) + -κ * (⟪u, x⟫ ^ m * ‖x‖ ^ k * rexp (-κ * ‖x‖))) -/ ring
lemma WWe {κ} (h : 0 < κ) (u m k) (g : GS) : HI (fun x => ∑ i, g.1.2 i x*dW κ u m k i x + κ^2*(g.1.1 x*WW κ u m k x) -
    ir x*(g.1.1 x*(2*κ*(m+k+1)*WW κ u m k x - m*(m-1 : ℕ)*‖u‖^2*WW κ u (m-1-1) (k+1) x - k*(k+1+2*m)*WW κ u m (k-1) x))) 0 := by
  have g1 := g.2.1
  --> g1 : Dec (↑g).1
  have z (i) := ((((g.2.2 i).2.mul (((WWl κ u (m-1) k i).sm (m*u i)).add ((ldu i).mul (((WWl κ u m (k-1) i).sm k).add ((WWl κ u m k i).sm (-κ))))))).cg
    (v := fun x => (g.1.2 i x*dW κ u m k i x + g.1.1 x*(m*u i*dW κ u (m-1) k i x + un i x*(k*dW κ u m (k-1) i x-κ*dW κ u m k i x))) + ir x*(g.1.1 x*((1-un i x^2)*(k*WW κ u m (k-1) x-κ*WW κ u m k x))))
    (by intros; simp only [dW]; ring)).zero (g1.mul2 (dWd h u m k i)).int
    ((((g.2.2 i).1.mul2 (dWd h u m k i)).add (g1.mul2 (by fun_prop (disch := assumption)))).int.add (irw.int (g1.mul2 (by fun_prop (disch := assumption)))))
  --> z : ∀ (i : Fin 3), HI (fun x => (↑g).2 i x * dW κ u m k i x + (↑g).1 x * (↑m * u.ofLp i * dW κ u (m - 1) k i x + un i x * (↑k * dW κ u m (k - 1) i x - κ * dW κ u m k i x)) + ir x * ((↑g).1 x * ((1 - un i x ^ 2) * (↑k * WW κ u m (k - 1) x - κ * WW κ u m k x)))) 0
  refine ((HI.fs z).cg (fun _ => rfl) (by simp)).ae ?_
  --> ⊢ ∀ᵐ (x : Space), ∑ i, ((↑g).2 i x * dW κ u m k i x + (↑g).1 x * (↑m * u.ofLp i * dW κ u (m - 1) k i x + un i x * (↑k * dW κ u m (k - 1) i x - κ * dW κ u m k i x)) + ir x * ((↑g).1 x * ((1 - un i x ^ 2) * (↑k * WW κ u m (k - 1) x - κ * WW κ u m k x)))) = …
  filter_upwards [ae0] with x n
  --> x : Space;  n : x ≠ 0
  have a := uns n
  --> a : un 0 x ^ 2 + un 1 x ^ 2 + un 2 x ^ 2 = 1
  have b : u 0*un 0 x+u 1*un 1 x+u 2*un 2 x = ⟪u,x⟫*ir x := by simp only [inn, un, Fin.sum_univ_three]; /-> ⊢ u.ofLp 0 * (x.ofLp 0 * ir x) + u.ofLp 1 * (x.ofLp 1 * ir x) + u.ofLp 2 * (x.ofLp 2 * ir x) = (u.ofLp 0 * x.ofLp 0 + u.ofLp 1 * x.ofLp 1 + u.ofLp 2 * x.ofLp 2) * ir x -/ ring
  have c := nsq u
  --> c : ‖u‖ ^ 2 = ∑ k, u.ofLp k ^ 2
  have n := norm_pos_iff.2 n
  --> n : 0 < ‖x‖
  simp only [Fin.sum_univ_three, dW] at c ⊢
  --> c : ‖u‖ ^ 2 = u.ofLp 0 ^ 2 + u.ofLp 1 ^ 2 + u.ofLp 2 ^ 2  ⊢ (long)
  linear_combination (norm := skip) g.1.1 x*((k*((k-1:ℕ)*WW κ u m (k-1-1) x-κ*WW κ u m (k-1) x)-(κ+ir x)*(k*WW κ u m (k-1) x-κ*WW κ u m k x))*a
    + 2*m*(k*WW κ u (m-1) (k-1) x-κ*WW κ u (m-1) k x)*b - m*(m-1:ℕ)*WW κ u (m-1-1) k x*c)
  simp only [WW, ir]
  generalize rexp _ = e
  --> e : ℝ  ⊢ (long)
  rcases m with _|m <;> rcases k with _|_|k <;> simp only [Nat.add_sub_cancel, Nat.zero_sub] <;> push_cast <;> field_simp <;> ring
open ProbabilityTheory in
lemma momz {F : Space → ℝ} {δ : ℝ} (d : 0 < δ) (m : Measurable F) (i : Integrable fun x => rexp (δ*‖x‖)*F x) (z : ∀ (u : Space) (n : ℕ), ∫ x, F x*⟪u,x⟫^n = 0) : F =ᵐ[volume] 0 := by
  let μ (F : Space → ℝ) : Measure Space := volume.withDensity fun x => ((F x).toNNReal : ENNReal)
  have I {F : Space → ℝ} (m : Measurable F) (i : Integrable fun x => rexp (δ*‖x‖)*F x) : IsFiniteMeasure (μ F) ∧ ∀ u : Space, 0 ∈ interior (integrableExpSet (fun x => ⟪u,x⟫) (μ F)) := by
    have q (u : Space) (t : ℝ) (h : |t| *‖u‖ < δ) : Integrable (fun x => rexp (t*⟪u,x⟫)) (μ F) := by
      rw [integrable_withDensity_iff_integrable_smul (by fun_prop)]
      --> ⊢ Integrable (fun x => (F x).toNNReal • rexp (t * ⟪u, x⟫)) ℙ
      refine i.mono (Measurable.aestronglyMeasurable (by fun_prop)) (.of_forall fun x => ?_)
      --> x : Space  ⊢ ‖(F x).toNNReal • rexp (t * ⟪u, x⟫)‖ ≤ ‖rexp (δ * ‖x‖) * F x‖
      simp only [NNReal.smul_def, smul_eq_mul, norm_mul, norm_eq_abs, abs_exp, NNReal.abs_eq]; rw [mul_comm]
      --> ⊢ rexp (t * ⟪u, x⟫) * ↑(F x).toNNReal ≤ rexp (δ * ‖x‖) * |F x|
      refine mul_le_mul (exp_le_exp.2 ((le_abs_self _).trans ?_)) (by simp [le_abs_self]) (by simp) (exp_pos _).le
      --> ⊢ |t * ⟪u, x⟫| ≤ δ * ‖x‖
      grw [abs_mul, abs_real_inner_le_norm, ← mul_assoc, h]
    refine ⟨(integrable_const_iff_isFiniteMeasure (one_ne_zero (α := ℝ))).1 (by simpa using q 0 0 (by simpa)), fun u => mem_interior.2 ⟨{t | |t| *‖u‖ < δ}, q u, isOpen_lt (by fun_prop) (by fun_prop), by simpa⟩⟩
  obtain ⟨_,a⟩ := I m i
  --> left✝ : IsFiniteMeasure (μ F)
  --> a : ∀ (u : Space), 0 ∈ interior (integrableExpSet (fun x => ⟪u, x⟫) (μ F))
  obtain ⟨_,b⟩ := I (F := fun x => -F x) m.neg (by simpa using i)
  --> left✝ : IsFiniteMeasure (μ fun x => -F x)
  --> b : ∀ (u : Space), 0 ∈ interior (integrableExpSet (fun x => ⟪u, x⟫) (μ fun x => -F x))
  have e : μ F = μ (fun x => -F x) := by
    apply Measure.ext_of_charFun; ext u
    --> u : Space  ⊢ charFun (μ F) u = charFun (μ fun x => -F x) u
    have A := analyticOnNhd_complexMGF (X := fun x => ⟪u,x⟫) (μ := μ F)
    --> A : AnalyticOnNhd ℂ (complexMGF (fun x => ⟪u, x⟫) (μ F)) {z | z.re ∈ interior (integrableExpSet (fun x => ⟪u, x⟫) (μ F))}
    have B := analyticOnNhd_complexMGF (X := fun x => ⟪u,x⟫) (μ := μ fun x => -F x)
    --> B : AnalyticOnNhd ℂ (complexMGF (fun x => ⟪u, x⟫) (μ fun x => -F x)) {z | z.re ∈ interior (integrableExpSet (fun x => ⟪u, x⟫) (μ fun x => -F x))}
    have := (A.mono inter_subset_left).eqOn_of_preconnected_of_eventuallyEq (B.mono inter_subset_right)
      ((convex_integrableExpSet.interior.linear_preimage Complex.reLm).inter (convex_integrableExpSet.interior.linear_preimage Complex.reLm)).isPreconnected (z₀ := 0) ⟨a u,b u⟩ ?_ (x := Complex.I) ⟨a u,b u⟩
    --> this : complexMGF (fun x => ⟪u, x⟫) (μ F) Complex.I = complexMGF (fun x => ⟪u, x⟫) (μ fun x => -F x) Complex.I
    · simpa [complexMGF, charFun_apply, mul_comm, real_inner_comm] using this
    --> ⊢ complexMGF (fun x => ⟪u, x⟫) (μ F) =ᶠ[nhds 0] complexMGF (fun x => ⟪u, x⟫) (μ fun x => -F x)
    have A := (A 0 (a u)).hasFPowerSeriesAt; have B := (B 0 (b u)).hasFPowerSeriesAt
    --> A : HasFPowerSeriesAt … (FormalMultilinearSeries.ofScalars ℂ fun n => iteratedDeriv n (complexMGF (fun x => ⟪u, x⟫) (μ F)) 0 / ↑n.factorial) 0
    --> B : HasFPowerSeriesAt … (FormalMultilinearSeries.ofScalars ℂ fun n => iteratedDeriv n (complexMGF (fun x => ⟪u, x⟫) (μ fun x => -F x)) 0 / ↑n.factorial) 0
    have q (n) : iteratedDeriv n (complexMGF (fun x => ⟪u,x⟫) (μ F)) 0 = iteratedDeriv n (complexMGF (fun x => ⟪u,x⟫) (μ fun x => -F x)) 0 := by
      rw [iteratedDeriv_complexMGF (z := 0) (a u), iteratedDeriv_complexMGF (z := 0) (b u)]
      --> ⊢ ∫ (x : Space), (fun ω => ↑⟪u, ω⟫ ^ n * Complex.exp (0 * ↑⟪u, ω⟫)) x ∂μ F = ∫ (x : Space), (fun ω => ↑⟪u, ω⟫ ^ n * Complex.exp (0 * ↑⟪u, ω⟫)) x ∂μ fun x => -F x
      simp only [zero_mul, Complex.exp_zero, mul_one, ← Complex.ofReal_pow, integral_complex_ofReal]; congr 1
      --> ⊢ ∫ (x : Space), ⟪u, x⟫ ^ n ∂μ F = ∫ (x : Space), ⟪u, x⟫ ^ n ∂μ fun x => -F x
      have i := integrable_pow_of_mem_interior_integrableExpSet (a u) n
      --> i : Integrable (fun ω => ⟪u, ω⟫ ^ n) (μ F)
      have j := integrable_pow_of_mem_interior_integrableExpSet (b u) n
      --> j : Integrable (fun ω => ⟪u, ω⟫ ^ n) (μ fun x => -F x)
      rw [integrable_withDensity_iff_integrable_smul (by fun_prop)] at i j
      --> i : Integrable (fun x => (F x).toNNReal • ⟪u, x⟫ ^ n) ℙ
      --> j : Integrable (fun x => ((fun x => -F x) x).toNNReal • ⟪u, x⟫ ^ n) ℙ
      rw [integral_withDensity_eq_integral_smul (by fun_prop), integral_withDensity_eq_integral_smul (by fun_prop), ← sub_eq_zero, ← integral_sub i j]
      --> ⊢ ∫ (a : Space), (F a).toNNReal • ⟪u, a⟫ ^ n - ((fun x => -F x) a).toNNReal • ⟪u, a⟫ ^ n ∂ℙ = 0
      simpa [NNReal.smul_def, ← sub_mul] using z u n
    simp only [q] at A
    --> A : HasFPowerSeriesAt … (FormalMultilinearSeries.ofScalars ℂ fun n => iteratedDeriv n (complexMGF (fun x => ⟪u, x⟫) (μ fun x => -F x)) 0 / ↑n.factorial) 0
    have := A.sub B; rw [sub_self] at this
    --> this : HasFPowerSeriesAt (complexMGF (fun x => ⟪u, x⟫) (μ F) - complexMGF (fun x => ⟪u, x⟫) (μ fun x => -F x)) 0 0
    exact this.eventually_eq_zero.mono fun x h => sub_eq_zero.1 h
  filter_upwards [(withDensity_eq_iff_of_sigmaFinite (by fun_prop) (by fun_prop)).1 e] with x h
  --> x : Space;  h : ↑(F x).toNNReal = ↑(-F x).toNNReal  ⊢ F x = 0 x
  have := congrArg ENNReal.toReal h
  --> this : (↑(F x).toNNReal).toReal = (↑(-F x).toNNReal).toReal
  simp at this ⊢; /-> this : max (F x) 0 = max (-F x) 0  ⊢ F x = 0 -/ grind
lemma decL {f : Space → ℝ} (h : Dec f) : MemLp (fun x => √(ir x)*f x) 2 := by
  have := h.1
  --> this : Measurable f
  rw [memLp_two_iff_integrable_sq (Measurable.aestronglyMeasurable (by fun_prop))]
  --> ⊢ Integrable (fun x => (√(ir x) * f x) ^ 2) volume
  simpa only [mul_pow, sq_sqrt (ir_pos _), sq (f _)] using irw.int (h.mul2 h)
def toG : S1 →ₗ[ℝ] GS where
  toFun f := ⟨(f, fun k => pd k f), sdec f, fun k => ⟨sdec _, lds k f⟩⟩
  map_add' f g := by ext <;> simp
  map_smul' f g := by ext <;> simp
lemma hydrogen {κ : ℝ} (h : 0 < κ) : ∃ L : Fin 5 → S1 →ₗ[ℝ] ℝ, ∀ f, (∀ i, L i f = 0) → 6*κ*Wf ir f f ≤ Gr f + κ^2*ip f f := by
  obtain ⟨M,hM,ms,mp⟩ := mkB (fun (a b : GS) x => ir x*(a.1.1 x*b.1.1 x)) (fun a b => irw.int (a.2.1.mul2 b.2.1)) (by intros; ring) (by intros; simp; ring) (by intros; simp; ring) fun a x => mul_nonneg (ir_pos _) (mul_self_nonneg _)
  --> M : ↥GS →ₗ[ℝ] ↥GS →ₗ[ℝ] ℝ;  hM : ∀ (a b : ↥GS), HI (fun x => ir x * ((↑a).1 x * (↑b).1 x)) ((M a) b)
  --> ms : ∀ (a b : ↥GS), (M a) b = (M b) a;  mp : ∀ (a : ↥GS), 0 ≤ (M a) a
  obtain ⟨B,hB,bs,bp⟩ := mkB (fun (a b : GS) x => ∑ i, a.1.2 i x*b.1.2 i x + κ^2*(a.1.1 x*b.1.1 x))
    (fun a b => (integrable_finset_sum _ fun i _ => ((a.2.2 i).1.mul2 (b.2.2 i).1).int).add ((a.2.1.mul2 b.2.1).int.const_mul _)) (by simp [mul_comm]) (by intros; simp [Fin.sum_univ_three]; ring) (by intros; simp [Fin.sum_univ_three]; ring) fun a x => by simp only [← sq]; /-> a : ↥GS;  x : Space  ⊢ 0 ≤ ∑ x_1, (↑a).2 x_1 x ^ 2 + κ ^ 2 * (↑a).1 x ^ 2 -/ positivity
  --> B : ↥GS →ₗ[ℝ] ↥GS →ₗ[ℝ] ℝ
  --> hB : ∀ (a b : ↥GS), HI (fun x => ∑ i, (↑a).2 i x * (↑b).2 i x + κ ^ 2 * ((↑a).1 x * (↑b).1 x)) ((B a) b)
  --> bs : ∀ (a b : ↥GS), (B a) b = (B b) a;  bp : ∀ (a : ↥GS), 0 ≤ (B a) a
  let W (u m k) : GS := ⟨(WW κ u m k, dW κ u m k), WWd h u m k, fun i => ⟨dWd h u m k i, WWl κ u m k i⟩⟩
  refine ⟨fun i => M.flip (![W 0 0 0, W 0 0 1, W (ev 0) 1 0, W (ev 1) 1 0, W (ev 2) 1 0] i) ∘ₗ toG, fun f z => ?_⟩
  --> f : S1
  --> z : ∀ (i : Fin 5), ((fun i => M.flip (![W 0 0 0, W 0 0 1, W (ev 0) 1 0, W (ev 1) 1 0, W (ev 2) 1 0] i) ∘ₗ toG) i) f = 0
  let ψ := toG f
  have low (u m k) (l : m+k < 2) : M ψ (W u m k) = 0 := by
    obtain ⟨rfl,rfl⟩|⟨rfl,rfl⟩|⟨rfl,rfl⟩ : m=0∧k=0 ∨ m=0∧k=1 ∨ m=1∧k=0 := by omega
    --> ⊢ (M ψ) (W u 0 0) = 0
    · exact ((hM _ _).eq (hM ψ (W 0 0 0)) (by simp [W,WW])).trans (z 0)
    --> ⊢ (M ψ) (W u 0 1) = 0
    · exact ((hM _ _).eq (hM ψ (W 0 0 1)) (by simp [W,WW])).trans (z 1)
    --> ⊢ (M ψ) (W u 1 0) = 0
    · rw [(hM ψ (W u 1 0)).eq (HI.fs fun i => (hM ψ (W (ev i) 1 0)).mul (u i)) (fun x => by simp [W,WW,inn,ev,Fin.sum_univ_three]; /-> x : Space  ⊢ ir x * ((↑ψ).1 x * ((u.ofLp 0 * x.ofLp 0 + u.ofLp 1 * x.ofLp 1 + u.ofLp 2 * x.ofLp 2) * rexp (-(κ * ‖x‖)))) = u.ofLp 0 * (ir x * ((↑ψ).1 x * (x.ofLp 0 * rexp (-(κ * ‖x‖))))) + u.ofLp 1 * (ir x * ((↑ψ).1 x * (x.ofLp 1 * rexp (-(κ * ‖x‖))))) + u.ofLp 2 * (ir x * ((↑ψ).1 x * (x.ofLp 2 * rexp (-(κ * ‖x‖))))) -/ ring)]
      --> ⊢ ∑ i, u.ofLp i * (M ψ) (W (ev i) 1 0) = 0
      refine Finset.sum_eq_zero fun i _ => mul_eq_zero_of_right _ ?_
      --> i : Fin 3;  x✝ : i ∈ Finset.univ  ⊢ (M ψ) (W (ev i) 1 0) = 0
      fin_cases i; /-> x✝ : (fun i => i) ⟨0, ⋯⟩ ∈ Finset.univ  ⊢ (M ψ) (W (ev ((fun i => i) ⟨0, ⋯⟩)) 1 0) = 0 -/ exacts [z 2, z 3, z 4]
  have mem (u n) : ∀ m k, m+k+1 = n → W u m k ∈ UV B M κ ψ n := by
    induction n with
    --> ⊢ ∀ (m k : ℕ), m + k + 1 = 0 → W u m k ∈ UV B M κ ψ 0
    | zero => simp
    | succ n i =>
      --> i : ∀ (m k : ℕ), m + k + 1 = n → W u m k ∈ UV B M κ ψ n
      --> ⊢ ∀ (m k : ℕ), m + k + 1 = n + 1 → W u m k ∈ UV B M κ ψ (n + 1)
      intro m k e
      --> m k : ℕ;  e : m + k + 1 = n + 1
      obtain rfl : m+k = n := by omega
      --> ⊢ W u m k ∈ UV B M κ ψ (m + k + 1)
      refine UV_step h (v := (-(m*(m-1:ℕ)*‖u‖^2)) • W u (m-1-1) (k+1) + (-(k*(k+1+2*m)) : ℝ) • W u m (k-1)) (add_mem ?_ ?_) (fun g => ?_) (low u m k)
      --> ⊢ -(↑m * ↑(m - 1) * ‖u‖ ^ 2) • W u (m - 1 - 1) (k + 1) ∈ UV B M κ ψ (m + k)
      · rcases m with _|_|m; simp; simp; /-> i : ∀ (m_1 k_1 : ℕ), m_1 + k_1 + 1 = m + 1 + 1 + k → W u m_1 k_1 ∈ UV B M κ ψ (m + 1 + 1 + k);  e : m + 1 + 1 + k + 1 = m + 1 + 1 + k + 1  ⊢ -(↑(m + 1 + 1) * ↑(m + 1 + 1 - 1) * ‖u‖ ^ 2) • W u (m + 1 + 1 - 1 - 1) (k + 1) ∈ UV B M κ ψ (m + 1 + 1 + k) -/ exact Submodule.smul_mem _ _ (i _ _ (by omega))
      --> ⊢ -(↑k * (↑k + 1 + 2 * ↑m)) • W u m (k - 1) ∈ UV B M κ ψ (m + k)
      · rcases k with _|k; simp; /-> i : ∀ (m_1 k_1 : ℕ), m_1 + k_1 + 1 = m + (k + 1) → W u m_1 k_1 ∈ UV B M κ ψ (m + (k + 1));  e : m + (k + 1) + 1 = m + (k + 1) + 1  ⊢ -(↑(k + 1) * (↑(k + 1) + 1 + 2 * ↑m)) • W u m (k + 1 - 1) ∈ UV B M κ ψ (m + (k + 1)) -/ exact Submodule.smul_mem _ _ (i _ _ (by omega))
      --> g : ↥GS
      --> ⊢ (B g) (W u m k) = 2 * κ * (↑(m + k) + 1) * (M g) (W u m k) + (M g) (-(↑m * ↑(m - 1) * ‖u‖ ^ 2) • W u (m - 1 - 1) (k + 1) + -(↑k * (↑k + 1 + 2 * ↑m)) • W u m (k - 1))
      · exact sub_eq_zero.1 (((hB _ _).sub (((hM _ _).mul _).add (hM _ _))).eq (WWe h u m k g) fun x => by simp [W]; /-> x : Space  ⊢ 2 * κ * (↑m + ↑k + 1) * (ir x * ((↑g).1 x * WW κ u m k x)) + ir x * ((↑g).1 x * (-(↑m * ↑(m - 1) * ‖u‖ ^ 2 * WW κ u (m - 1 - 1) (k + 1) x) + -(↑k * (↑k + 1 + 2 * ↑m) * WW κ u m (k - 1) x))) = ir x * ((↑g).1 x * (2 * κ * (↑m + ↑k + 1) * WW κ u m k x - ↑m * ↑(m - 1) * ‖u‖ ^ 2 * WW κ u (m - 1 - 1) (k + 1) x - ↑k * (↑k + 1 + 2 * ↑m) * WW κ u m (k - 1) x)) -/ ring)
  let J : GS →ₗ[ℝ] Lp ℝ 2 (volume : Measure Space) :=
    { toFun a := (decL a.2.1).toLp _
      map_add' a b := by rw [← MemLp.toLp_add]; congr 1; ext; /-> a b : ↥GS;  x✝ : Space  ⊢ √(ir x✝) * (↑(a + b)).1 x✝ = ((fun x => √(ir x) * (↑a).1 x) + fun x => √(ir x) * (↑b).1 x) x✝ -/ simp [mul_add]
      map_smul' c a := by rw [← MemLp.toLp_const_smul]; congr 1; ext; simp [mul_left_comm] }
  have jc (a : GS) : J a =ᵐ[volume] fun x => √(ir x)*a.1.1 x := (decL a.2.1).coeFn_toLp
  have jm (a b) : ⟪J a,J b⟫ = M a b := by
    rw [L2.inner_def, ← (hM a b).2]; apply integral_congr_ae
    --> ⊢ (fun a_1 => ⟪↑↑(J a) a_1, ↑↑(J b) a_1⟫) =ᵐ[volume] fun x => ir x * ((↑a).1 x * (↑b).1 x)
    filter_upwards [jc a, jc b] with x p q
    --> x : Space;  p : ↑↑(J a) x = √(ir x) * (↑a).1 x;  q : ↑↑(J b) x = √(ir x) * (↑b).1 x
    --> ⊢ ⟪↑↑(J a) x, ↑↑(J b) x⟫ = ir x * ((↑a).1 x * (↑b).1 x)
    simp [p,q]; /-> ⊢ √(ir x) * (↑b).1 x * (√(ir x) * (↑a).1 x) = ir x * ((↑a).1 x * (↑b).1 x) -/ linear_combination a.1.1 x*b.1.1 x*sq_sqrt (ir_pos x)
  have D : Dense (((⨆ n, UV B M κ ψ n).map J : Submodule ℝ _) : Set (Lp ℝ 2 (volume : Measure Space))) := by
    rw [Submodule.dense_iff_topologicalClosure_eq_top, Submodule.topologicalClosure_eq_top_iff, Submodule.eq_bot_iff]
    --> ⊢ ∀ x ∈ (Submodule.map J (⨆ n, UV B M κ ψ n))ᗮ, x = 0
    intro g o
    --> g : ↥(Lp ℝ 2 volume);  o : g ∈ (Submodule.map J (⨆ n, UV B M κ ψ n))ᗮ  ⊢ g = 0
    have gm := (Lp.stronglyMeasurable g).measurable
    --> gm : Measurable ↑↑g
    have := momz (F := fun x => g x*√(ir x)*rexp (-κ*‖x‖)) (half_pos h) (by fun_prop)
      (((Lp.memLp g).integrable_mul (decL (decE (half_pos h)))).congr (.of_forall fun x => by
        --> x : Space
        --> ⊢ (↑↑g * fun x => √(ir x) * rexp (-(κ / 2) * ‖x‖)) x = (fun x => rexp (κ / 2 * ‖x‖) * (↑↑g x * √(ir x) * rexp (-κ * ‖x‖))) x
        simp only [Pi.mul_apply]; rw [show -(κ/2)*‖x‖ = κ/2*‖x‖ + -κ*‖x‖ by ring, exp_add]; ring)) fun u n => by
      --> u : Space;  n : ℕ  ⊢ ∫ (x : Space), ↑↑g x * √(ir x) * rexp (-κ * ‖x‖) * ⟪u, x⟫ ^ n = 0
      rw [← o _ (Submodule.mem_map_of_mem (Submodule.mem_iSup_of_mem _ (mem u _ n 0 rfl))), L2.inner_def]; apply integral_congr_ae
      --> ⊢ (fun a => ↑↑g a * √(ir a) * rexp (-κ * ‖a‖) * ⟪u, a⟫ ^ n) =ᵐ[volume] fun a => ⟪↑↑(J (W u n 0)) a, ↑↑g a⟫
      filter_upwards [jc (W u n 0)] with x p
      --> x : Space;  p : ↑↑(J (W u n 0)) x = √(ir x) * (↑(W u n 0)).1 x
      --> ⊢ ↑↑g x * √(ir x) * rexp (-κ * ‖x‖) * ⟪u, x⟫ ^ n = ⟪↑↑(J (W u n 0)) x, ↑↑g x⟫
      rw [p]; simp [W,WW]; /-> ⊢ ↑↑g x * √(ir x) * rexp (-(κ * ‖x‖)) * ⟪u, x⟫ ^ n = ↑↑g x * (√(ir x) * (⟪u, x⟫ ^ n * rexp (-(κ * ‖x‖)))) -/ ring
    --> this : (fun x => ↑↑g x * √(ir x) * rexp (-κ * ‖x‖)) =ᵐ[volume] 0
    rw [Lp.eq_zero_iff_ae_eq_zero]
    --> ⊢ ↑↑g =ᵐ[volume] 0
    filter_upwards [this, ae0] with x p n
    --> x : Space;  p : ↑↑g x * √(ir x) * rexp (-κ * ‖x‖) = 0 x;  n : x ≠ 0  ⊢ ↑↑g x = 0 x
    simpa [ir,n] using p
  --> D : Dense ↑(Submodule.map J (⨆ n, UV B M κ ψ n))
  have := D.induction (P := fun y => 6*κ*(2*⟪J ψ,y⟫-⟪y,y⟫) ≤ B ψ ψ) (by
    --> ⊢ ∀ x ∈ ↑(Submodule.map J (⨆ n, UV B M κ ψ n)), 6 * κ * (2 * ⟪J ψ, x⟫ - ⟪x, x⟫) ≤ (B ψ) ψ
    rintro _ ⟨w,m,rfl⟩
    --> w : ↥GS;  m : w ∈ ↑(⨆ n, UV B M κ ψ n)  ⊢ 6 * κ * (2 * ⟪J ψ, J w⟫ - ⟪J w, J w⟫) ≤ (B ψ) ψ
    obtain ⟨n,m⟩ := (Submodule.mem_iSup_of_directed _ (monotone_nat_of_le_succ (f := UV B M κ ψ) fun n => le_sup_left).directed_le).1 m
    --> n : ℕ;  m : w ∈ UV B M κ ψ n
    obtain ⟨v,_,a,b⟩ := UV_bd h bs ms mp n w m
    --> v : ↥GS;  left✝ : v ∈ UV B M κ ψ n;  a : (B ψ) v = 6 * κ * (M ψ) w;  b : (B v) v ≤ 6 * κ * (M w) w
    have := bp (ψ-v)
    --> this : 0 ≤ (B (ψ - v)) (ψ - v)
    simp only [map_sub, LinearMap.sub_apply, bs v ψ, jm] at this ⊢; linarith) (isClosed_le (by fun_prop) (by fun_prop)) (J ψ)
  --> this : 6 * κ * (2 * ⟪J ψ, J ψ⟫ - ⟪J ψ, J ψ⟫) ≤ (B ψ) ψ
  rw [jm, (hM ψ ψ).eq (hW irw f f) fun _ => rfl, (hB ψ ψ).eq ((HI.fs fun k => hI (pd k f) (pd k f)).add ((hI f f).mul (κ^2))) fun _ => rfl] at this
  --> this : 6 * κ * (2 * ((Wf ir) f) f - ((Wf ir) f) f) ≤ ∑ i, (ip ((pd i) f)) ((pd i) f) + κ ^ 2 * (ip f) f
  unfold Gr; /-> ⊢ 6 * κ * ((Wf ir) f) f ≤ ∑ k, (ip ((pd k) f)) ((pd k) f) + κ ^ 2 * (ip f) f -/ linarith

def h1 (t : Space → ℝ) : S1 →ₗ[ℝ] S1 →ₗ[ℝ] ℝ := Kf t - (26:ℝ) • Wf ir
lemma h1_eq (t f g) : h1 t f g = Kf t f g - 26*Wf ir f g := rfl
lemma h1_s (t f g) : h1 t f g = h1 t g f := by rw [h1_eq, h1_eq, Kf_s, Wf_s]
def Cnt (t : Space → ℝ) (ρ : ℝ) := ∃ L : Fin 5 → S1 →ₗ[ℝ] ℝ, ∀ f, (∀ i, L i f = 0) → ρ*ip f f ≤ h1 t f f
lemma count {t : Space → ℝ} (w : Wt t) {κ η d ρ : ℝ} (k : 0 < κ) (e : 0 < η) (hd : 0 < d)
    (h : ∀ p : Space, 26*((d/(d+‖p‖^2))^2*((‖p‖^2+κ^2)/(6*κ)+4*η*‖p‖^2)+(1-d/(d+‖p‖^2))^2*(1/η+2*‖p‖)) + ρ ≤ t p) : Cnt t ρ := by
  obtain ⟨L,l⟩ := hydrogen k; obtain ⟨P,p⟩ := lowp hd
  --> L : Fin 5 → S1 →ₗ[ℝ] ℝ
  --> l : ∀ (f : S1), (∀ (i : Fin 5), (L i) f = 0) → 6 * κ * ((Wf ir) f) f ≤ Gr f + κ ^ 2 * (ip f) f
  --> P : S1 →ₗ[ℝ] S1;  p : ∀ (f : S1) (p : Space), (H (P f)) p = d / (d + ‖p‖ ^ 2) * (H f) p
  refine ⟨fun i => L i ∘ₗ P, fun f z => ?_⟩
  --> f : S1;  z : ∀ (i : Fin 5), ((fun i => L i ∘ₗ P) i) f = 0  ⊢ ρ * (ip f) f ≤ ((h1 t) f) f
  have a := (le_div_iff₀' (by positivity)).2 (l (P f) z); have b := hardy (P f); have c := kato (f-P f)
  --> a : ((Wf ir) (P f)) (P f) ≤ (Gr (P f) + κ ^ 2 * (ip (P f)) (P f)) / (6 * κ)
  --> b : ((Wf fun x => ir x ^ 2) (P f)) (P f) ≤ 4 * Gr (P f)
  --> c : ((Wf ir) (f - P f)) (f - P f) ≤ 2 * ((Kf fun p => ‖p‖) (f - P f)) (f - P f)
  have A := (hW irw f f).le ((((hW irw (P f) (P f)).add (hW irw (f-P f) (f-P f))).add ((hW ir2w (P f) (P f)).mul η)).add ((hI (f-P f) (f-P f)).mul (1/η))) fun x => by
    --> x : Space
    --> ⊢ ir x * (f x * f x) ≤ ir x * ((P f) x * (P f) x) + ir x * ((f - P f) x * (f - P f) x) + η * (ir x ^ 2 * ((P f) x * (P f) x)) + 1 / η * ((f - P f) x * (f - P f) x)
    simp only [SchwartzMap.sub_apply]; field_simp; /-> ⊢ ir x * f x ^ 2 * η ≤ ir x * η * ((P f) x ^ 2 + (f x - (P f) x) ^ 2 + ir x * (P f) x ^ 2 * η) + (f x - (P f) x) ^ 2 -/ nlinarith [sq_nonneg (η*ir x*P f x-(f x-P f x))]
  --> A : ((Wf ir) f) f ≤ ((Wf ir) (P f)) (P f) + ((Wf ir) (f - P f)) (f - P f) + η * ((Wf fun x => ir x ^ 2) (P f)) (P f) + 1 / η * (ip (f - P f)) (f - P f)
  have B := (((((((hK r2w (P f) (P f)).mul (1/(6*κ)+4*η)).add ((hI (H (P f)) (H (P f))).mul (κ^2/(6*κ)))).add ((hI (H (f-P f)) (H (f-P f))).mul (1/η))).add
    ((hK Pol.norm.wt (f-P f) (f-P f)).mul 2)).mul 26).add ((hI (H f) (H f)).mul ρ)).le (hK w f f) fun x => by
    --> x : Space
    --> ⊢ 26 * ((1 / (6 * κ) + 4 * η) * (‖x‖ ^ 2 * ((H (P f)) x * (H (P f)) x)) + κ ^ 2 / (6 * κ) * ((H (P f)) x * (H (P f)) x) + 1 / η * ((H (f - P f)) x * (H (f - P f)) x) + 2 * (‖x‖ * ((H (f - P f)) x * (H (f - P f)) x))) + ρ * ((H f) x * (H f) x) ≤ t x * ((H f) x * (H f) x)
    simp only [map_sub, SchwartzMap.sub_apply, p]; linear_combination (H f x)^2*h x
  --> B : 26 * ((1 / (6 * κ) + 4 * η) * ((Kf fun x => ‖x‖ ^ 2) (P f)) (P f) + κ ^ 2 / (6 * κ) * (ip (H (P f))) (H (P f)) + 1 / η * (ip (H (f - P f))) (H (f - P f)) + 2 * ((Kf fun x => ‖x‖) (f - P f)) (f - P f)) + ρ * (ip (H f)) (H f) ≤ ((Kf t) f) f
  simp only [H_ip, ← Gr_eq] at B
  --> B : 26 * ((1 / (6 * κ) + 4 * η) * Gr (P f) + κ ^ 2 / (6 * κ) * (ip (P f)) (P f) + 1 / η * (ip (f - P f)) (f - P f) + …) + ρ * (ip f) f ≤ ((Kf t) f) f
  rw [h1_eq]; /-> ⊢ ρ * (ip f) f ≤ ((Kf t) f) f - 26 * ((Wf ir) f) f -/ linear_combination B+26*(A+a+η*b+c)
def Res (t : Space → ℝ) (φ : S1) (e δ : ℝ) := ∀ g, |h1 t g φ - e*ip g φ| ≤ δ*nm g
lemma lehmann {t ρ δ} (C : Cnt t ρ) (φ : Fin 5 → S1) (e : Fin 5 → ℝ) (o : ∀ i j, ip (φ i) (φ j) = if i = j then 1 else 0) (d : 0 ≤ δ)
    (r : ∀ i, Res t (φ i) (e i) δ) (l : ∀ i, e i < ρ-5*δ) (f : S1) : (ρ-10*δ)*ip f f - ∑ i, (ρ-5*δ-e i)*ip f (φ i)^2 ≤ h1 t f f := by
  have key (g : S1) (z : ∀ i, ip g (φ i) = 0) (c : Fin 5 → ℝ) (f) (hf : f = g+∑ i, c i • φ i) :
      ip f f = ip g g+∑ i, c i^2 ∧ |h1 t f f-h1 t g g-∑ i, e i*c i^2| ≤ 5*δ*ip f f := by
    have a (i) : ip f (φ i) = c i := by simp [hf,z,o]
    have b : ip f f = ip g g+∑ i, c i^2 := by
      conv_lhs => arg 2; rw [hf]
      --> ⊢ (ip f) (g + ∑ i, c i • φ i) = (ip g) g + ∑ i, c i ^ 2
      simp [a, ip_s f g, sq]; /-> ⊢ (ip g) f = (ip g) g -/ simp [hf,z]
    have q : h1 t f f-h1 t g g-∑ i, e i*c i^2 = ∑ i, c i*(h1 t (f+g) (φ i)-e i*ip (f+g) (φ i)) := by
      have : h1 t (f+g) (f-g) = h1 t f f-h1 t g g := by simp [h1_s t f g]
      rw [← this, show f-g = ∑ i, c i • φ i by simp [hf]]
      --> ⊢ ((h1 t) (f + g)) (∑ i, c i • φ i) - ∑ i, e i * c i ^ 2 = …
      simp [a,z,Fin.sum_univ_five]; ring
    have n : nm (f+g)^2 ≤ 2*ip f f+2*ip g g := by have := ip_pos (f-g); rw [nm_sq]; simp at this ⊢; /-> this : (ip g) f ≤ (ip f) f - (ip f) g + (ip g) g  ⊢ (ip f) f + (ip f) g + ((ip g) f + (ip g) g) ≤ 2 * (ip f) f + 2 * (ip g) g -/ linarith
    have s (i) : |c i*(h1 t (f+g) (φ i)-e i*ip (f+g) (φ i))| ≤ δ*(nm (f+g)^2/4+c i^2) := by
      grw [abs_mul, r i (f+g), ← sq_abs (c i)]; /-> ⊢ |c i| * (δ * nm (f + g)) ≤ δ * (nm (f + g) ^ 2 / 4 + |c i| ^ 2) -/ linear_combination δ*sq_nonneg (nm (f+g)/2-|c i|)
    refine ⟨b, ?_⟩
    --> ⊢ |((h1 t) f) f - ((h1 t) g) g - ∑ i, e i * c i ^ 2| ≤ 5 * δ * (ip f) f
    have p : 0 ≤ ∑ i, c i^2 := by positivity
    grw [q, Finset.abs_sum_le_sum_abs, Finset.sum_le_sum fun i _ => s i]
    --> ⊢ ∑ i, δ * (nm (f + g) ^ 2 / 4 + c i ^ 2) ≤ 5 * δ * (ip f) f
    simp only [Fin.sum_univ_five] at b p ⊢; /-> b : (ip f) f = (ip g) g + (c 0 ^ 2 + c 1 ^ 2 + c 2 ^ 2 + c 3 ^ 2 + c 4 ^ 2);  p : 0 ≤ c 0 ^ 2 + c 1 ^ 2 + c 2 ^ 2 + c 3 ^ 2 + c 4 ^ 2  ⊢ δ * (nm (f + g) ^ 2 / 4 + c 0 ^ 2) + δ * (nm (f + g) ^ 2 / 4 + c 1 ^ 2) + δ * (nm (f + g) ^ 2 / 4 + c 2 ^ 2) + δ * (nm (f + g) ^ 2 / 4 + c 3 ^ 2) + δ * (nm (f + g) ^ 2 / 4 + c 4 ^ 2) ≤ 5 * δ * (ip f) f -/ linear_combination δ*(5/4*n-5/2*b+3/2*p)
  obtain ⟨L,C⟩ := C
  --> L : Fin 5 → S1 →ₗ[ℝ] ℝ;  C : ∀ (f : S1), (∀ (i : Fin 5), (L i) f = 0) → ρ * (ip f) f ≤ ((h1 t) f) f
  have perp (g : S1) (z : ∀ i, ip g (φ i) = 0) : (ρ-5*δ)*ip g g ≤ h1 t g g := by
    by_contra! n
    --> n : ((h1 t) g) g < (ρ - 5 * δ) * (ip g) g  ⊢ False
    let Q : (ℝ × (Fin 5 → ℝ)) →ₗ[ℝ] S1 := (LinearMap.toSpanSingleton ℝ _ g).coprod (Fintype.linearCombination ℝ φ)
    obtain ⟨⟨s,c⟩,m,nz⟩ := (Submodule.ne_bot_iff _).1 (LinearMap.ker_ne_bot_of_finrank_lt (f := LinearMap.pi L ∘ₗ Q) (by simp))
    --> s : ℝ;  c : Fin 5 → ℝ;  m : (s, c) ∈ (LinearMap.pi L ∘ₗ Q).ker;  nz : (s, c) ≠ 0
    have A := C (Q (s,c)) fun i => congrFun (LinearMap.mem_ker.1 m) i
    --> A : ρ * (ip (Q (s, c))) (Q (s, c)) ≤ ((h1 t) (Q (s, c))) (Q (s, c))
    obtain ⟨a,b⟩ := key (s • g) (by simp [z]) c (Q (s,c)) rfl
    --> a : (ip (Q (s, c))) (Q (s, c)) = (ip (s • g)) (s • g) + ∑ i, c i ^ 2
    --> b : |((h1 t) (Q (s, c))) (Q (s, c)) - ((h1 t) (s • g)) (s • g) - ∑ i, e i * c i ^ 2| ≤ 5 * δ * (ip (Q (s, c))) (Q (s, c))
    have b := (abs_le.1 b).2
    --> b : … ≤ 5 * δ * (ip (Q (s, c))) (Q (s, c))
    rw [a] at A b
    --> A : ρ * ((ip (s • g)) (s • g) + ∑ i, c i ^ 2) ≤ ((h1 t) (Q (s, c))) (Q (s, c))
    --> b : … ≤ 5 * δ * ((ip (s • g)) (s • g) + ∑ i, c i ^ 2)
    simp only [map_smul, LinearMap.smul_apply, smul_eq_mul, Fin.sum_univ_five] at A b
    --> A : ρ * (s * (s * (ip g) g) + (c 0 ^ 2 + c 1 ^ 2 + c 2 ^ 2 + c 3 ^ 2 + c 4 ^ 2)) ≤ ((h1 t) (Q (s, c))) (Q (s, c))
    --> b : ((h1 t) (Q (s, c))) (Q (s, c)) - s * (s * ((h1 t) g) g) - (e 0 * c 0 ^ 2 + e 1 * c 1 ^ 2 + e 2 * c 2 ^ 2 + e 3 * c 3 ^ 2 + e 4 * c 4 ^ 2) ≤ 5 * δ * (s * (s * (ip g) g) + (c 0 ^ 2 + c 1 ^ 2 + c 2 ^ 2 + c 3 ^ 2 + c 4 ^ 2))
    have p (i) := mul_nonneg (sub_pos.2 (l i)).le (sq_nonneg (c i))
    --> p : ∀ (i : Fin 5), 0 ≤ (ρ - 5 * δ - e i) * c i ^ 2
    have q := mul_nonneg (sub_pos.2 n).le (sq_nonneg s)
    --> q : 0 ≤ ((ρ - 5 * δ) * (ip g) g - ((h1 t) g) g) * s ^ 2
    have u : ((ρ-5*δ)*ip g g-h1 t g g)*s^2 = 0 := by linarith [p 0,p 1,p 2,p 3,p 4]
    have v : ∑ i, (ρ-5*δ-e i)*c i^2 = 0 := by rw [Fin.sum_univ_five]; /-> ⊢ (ρ - 5 * δ - e 0) * c 0 ^ 2 + (ρ - 5 * δ - e 1) * c 1 ^ 2 + (ρ - 5 * δ - e 2) * c 2 ^ 2 + (ρ - 5 * δ - e 3) * c 3 ^ 2 + (ρ - 5 * δ - e 4) * c 4 ^ 2 = 0 -/ linarith [p 0,p 1,p 2,p 3,p 4]
    rw [Finset.sum_eq_zero_iff_of_nonneg fun i _ => p i] at v
    --> v : ∀ i ∈ Finset.univ, (ρ - 5 * δ - e i) * c i ^ 2 = 0
    exact nz (Prod.ext (by simpa [(sub_pos.2 n).ne'] using u) (funext fun i => by simpa [(sub_pos.2 (l i)).ne'] using v i))
  obtain ⟨g,hg⟩ : ∃ g, g = f-∑ i, ip f (φ i) • φ i := ⟨_,rfl⟩
  have z (i) : ip g (φ i) = 0 := by simp [hg,o]
  obtain ⟨a,b⟩ := key g z (fun i => ip f (φ i)) f (by simp [hg])
  --> a : (ip f) f = (ip g) g + ∑ i, (ip f) (φ i) ^ 2
  --> b : |((h1 t) f) f - ((h1 t) g) g - ∑ i, e i * (ip f) (φ i) ^ 2| ≤ 5 * δ * (ip f) f
  have b := (abs_le.1 b).1
  --> b : -(5 * δ * (ip f) f) ≤ ((h1 t) f) f - ((h1 t) g) g - ∑ i, e i * (ip f) (φ i) ^ 2
  simp only [Fin.sum_univ_five] at a b ⊢
  --> a : (ip f) f = (ip g) g + ((ip f) (φ 0) ^ 2 + (ip f) (φ 1) ^ 2 + (ip f) (φ 2) ^ 2 + (ip f) (φ 3) ^ 2 + (ip f) (φ 4) ^ 2)
  --> b : -(5 * δ * (ip f) f) ≤ ((h1 t) f) f - ((h1 t) g) g - (e 0 * (ip f) (φ 0) ^ 2 + e 1 * (ip f) (φ 1) ^ 2 + e 2 * (ip f) (φ 2) ^ 2 + e 3 * (ip f) (φ 3) ^ 2 + e 4 * (ip f) (φ 4) ^ 2)
  --> ⊢ (ρ - 10 * δ) * (ip f) f - ((ρ - 5 * δ - e 0) * (ip f) (φ 0) ^ 2 + (ρ - 5 * δ - e 1) * (ip f) (φ 1) ^ 2 + (ρ - 5 * δ - e 2) * (ip f) (φ 2) ^ 2 + (ρ - 5 * δ - e 3) * (ip f) (φ 3) ^ 2 + (ρ - 5 * δ - e 4) * (ip f) (φ 4) ^ 2) ≤ ((h1 t) f) f
  linear_combination b+perp g z+(ρ-5*δ)*a
end FileB
section FileC
open Euc (dot)
lemma sexp : ∃ f : 𝓢(ℝ,ℝ), ∀ t, 0 ≤ t → f t = rexp (-1*t) := by
  have c : ContDiff ℝ (⊤:ℕ∞) fun t => smoothTransition (t+1)*rexp (-1*t) := (smoothTransition.contDiff.comp (by fun_prop)).mul (by fun_prop)
  refine ⟨⟨_, c, fun k n => ?_⟩, fun t h => ?_⟩
  swap; /-> t : ℝ;  h : 0 ≤ t  ⊢ { toFun := fun t => (t + 1).smoothTransition * rexp (-1 * t), smooth' := c, decay' := ⋯ } t = rexp (-1 * t) -/ · show smoothTransition (t+1)*rexp (-1*t) = _; /-> ⊢ (t + 1).smoothTransition * rexp (-1 * t) = rexp (-1 * t) -/ rw [smoothTransition.one_of_one_le (by linarith), one_mul]
  --> k n : ℕ
  --> ⊢ ∃ C, ∀ (x : ℝ), ‖x‖ ^ k * ‖iteratedFDeriv ℝ n (fun t => (t + 1).smoothTransition * rexp (-1 * t)) x‖ ≤ C
  obtain ⟨C,h⟩ := (isCompact_Icc (a := (-1:ℝ)) (b := 0)).bddAbove_image ((continuous_norm.pow k).mul (c.continuous_iteratedFDeriv (m := n) (mod_cast le_top)).norm).continuousOn
  --> C : ℝ
  --> h : C ∈ upperBounds (((fun a => ‖a‖) ^ k * fun x => ‖iteratedFDeriv ℝ n (fun t => (t + 1).smoothTransition * rexp (-1 * t)) x‖) '' Icc (-1) 0)
  refine ⟨max C k.factorial, fun x => ?_⟩
  --> x : ℝ
  --> ⊢ ‖x‖ ^ k * ‖iteratedFDeriv ℝ n (fun t => (t + 1).smoothTransition * rexp (-1 * t)) x‖ ≤ max C ↑k.factorial
  by_cases a : x < -1
  --> a : x < -1
  · rw [norm_iteratedFDeriv_eq_norm_iteratedDeriv, Filter.EventuallyEq.iteratedDeriv_eq (g := fun _ => 0)]; /-> ⊢ ‖x‖ ^ k * ‖iteratedDeriv n (fun x => 0) x‖ ≤ max C ↑k.factorial -/ simp
    --> ⊢ (fun t => (t + 1).smoothTransition * rexp (-1 * t)) =ᶠ[nhds x] fun x => 0
    filter_upwards [gt_mem_nhds a] with t h; /-> t : ℝ;  h : t < -1  ⊢ (t + 1).smoothTransition * rexp (-1 * t) = 0 -/ rw [smoothTransition.zero_of_nonpos (by linarith), zero_mul]
  --> a : ¬x < -1
  by_cases b : 0 < x
  --> b : 0 < x
  · rw [norm_iteratedFDeriv_eq_norm_iteratedDeriv, Filter.EventuallyEq.iteratedDeriv_eq (g := fun t => rexp (-1*t))]
    --> ⊢ ‖x‖ ^ k * ‖iteratedDeriv n (fun t => rexp (-1 * t)) x‖ ≤ max C ↑k.factorial
    · apply le_max_of_le_right; rw [iteratedDeriv_exp_const_mul]
      --> ⊢ ‖x‖ ^ k * ‖(fun s => (-1) ^ n * rexp (-1 * s)) x‖ ≤ ↑k.factorial
      have := pow_div_factorial_le_exp x b.le k
      --> this : x ^ k / ↑k.factorial ≤ rexp x
      rw [div_le_iff₀ (by positivity)] at this
      --> this : x ^ k ≤ rexp x * ↑k.factorial
      simp [abs_of_pos b, exp_neg]; field_simp; /-> ⊢ x ^ k ≤ rexp x * ↑k.factorial -/ exact this
    --> ⊢ (fun t => (t + 1).smoothTransition * rexp (-1 * t)) =ᶠ[nhds x] fun t => rexp (-1 * t)
    filter_upwards [lt_mem_nhds b] with t h; /-> t : ℝ;  h : 0 < t  ⊢ (t + 1).smoothTransition * rexp (-1 * t) = rexp (-1 * t) -/ rw [smoothTransition.one_of_one_le (by linarith), one_mul]
  --> b : ¬0 < x
  exact le_max_of_le_left (h ⟨x, ⟨by linarith, by linarith⟩, rfl⟩)
lemma sgau (V : Type) [NormedAddCommGroup V] [InnerProductSpace ℝ V] {a : ℝ} (h : 0 < a) : ∃ f : S V, ∀ x, f x = rexp (-(a/2)*‖x‖^2) := by
  obtain ⟨f,e⟩ := sexp
  --> f : 𝓢(ℝ, ℝ);  e : ∀ (t : ℝ), 0 ≤ t → f t = rexp (-1 * t)
  refine ⟨SchwartzMap.compCLM ℝ (g := fun x : V => a/2*‖x‖^2) ((Function.HasTemperateGrowth.const _).mul (Function.hasTemperateGrowth_norm_sq V)) ⟨1,1+2/a,fun x => ?_⟩ f, fun x => (e (a/2*‖x‖^2) (by positivity)).trans (by simp)⟩
  --> x : V  ⊢ ‖x‖ ≤ (1 + 2 / a) * (1 + ‖a / 2 * ‖x‖ ^ 2‖) ^ 1
  rw [norm_of_nonneg (by positivity)]; field_simp; /-> ⊢ ‖x‖ * 2 * a ≤ (a + 2) * (2 + ‖x‖ ^ 2 * a) -/ nlinarith [sq_nonneg (a*‖x‖-1), mul_nonneg h.le (sq_nonneg ‖x‖)]
open Classical in
def toS {E : Type} [NormedAddCommGroup E] [NormedSpace ℝ E] (u : E → ℝ) : S E := if h : ∃ f : S E, ∀ x, f x = u x then h.choose else 0
lemma toS_ap {E : Type} [NormedAddCommGroup E] [NormedSpace ℝ E] {u : E → ℝ} (h : ∃ f : S E, ∀ x, f x = u x) (x) : toS u x = u x := by
  rw [toS, dif_pos h, h.choose_spec]
def g1 (a : ℝ) (x : Space) := rexp (-(a/2)*‖x‖^2)
lemma g1_add (a b x) : g1 (a+b) x = g1 a x*g1 b x := by simp only [g1, ← exp_add]; congr 1; /-> ⊢ -((a + b) / 2) * ‖x‖ ^ 2 = -(a / 2) * ‖x‖ ^ 2 + -(b / 2) * ‖x‖ ^ 2 -/ ring
def gs (a : ℝ) : S1 := toS (g1 a)
lemma gs_ap {a} (h : 0 < a) (x) : gs a x = g1 a x := toS_ap (sgau _ h) x
def pw (d : ℝ) := 1/(d*√d)
lemma pw_pos {d} (h : 0 < d) : 0 < pw d := by unfold pw; positivity
lemma pw_mul {a} (h : 0 ≤ a) (b) : pw (a*b) = pw a*pw b := by simp only [pw, sqrt_mul h]; ring
lemma pw_inv (a) : pw a⁻¹ = (pw a)⁻¹ := by simp [pw, mul_comm]
lemma pw_sq (a : ℝ) : pw (a^2) = (|a|^3)⁻¹ := by rw [pw, sqrt_sq_eq_abs, ← sq_abs]; /-> ⊢ 1 / (|a| ^ 2 * |a|) = (|a| ^ 3)⁻¹ -/ ring
lemma r32 {x : ℝ} (h : 0 < x) : x^(3/2:ℝ) = x*√x := by rw [sqrt_eq_rpow, ← rpow_one_add' h.le] <;> norm_num
lemma g1_ft {a} (h : 0 < a) (p : Space) : fto dot (fun x => (g1 a x : ℂ)) p = (sp^3*pw a*g1 a⁻¹ p : ℝ) := by
  have := GaussianFourier.integral_cexp_neg_mul_sq_norm_add (b := a/2) (by simpa) (-Complex.I) p
  --> this : ∫ (v : Space), Complex.exp (-(↑a / 2) * ↑‖v‖ ^ 2 + -Complex.I * ↑⟪p, v⟫) = (↑π / (↑a / 2)) ^ (↑(Module.finrank ℝ Space) / 2) * Complex.exp ((-Complex.I) ^ 2 * ↑‖p‖ ^ 2 / (4 * (↑a / 2)))
  have e : sp^3*pw a = (2*π/a)^(3/2:ℝ) := by rw [r32 (by positivity), sqrt_div (by positivity), ← sp, ← sp_sq, pw]; /-> ⊢ sp ^ 3 * (1 / (a * √a)) = sp ^ 2 / a * (sp / √a) -/ ring
  rw [e, Complex.ofReal_mul, Complex.ofReal_cpow (by positivity)]
  --> ⊢ fto dot (fun x => ↑(g1 a x)) p = ↑(2 * π / a) ^ ↑(3 / 2) * ↑(g1 a⁻¹ p)
  refine Eq.trans ?_ (this.trans ?_)
  --> ⊢ fto dot (fun x => ↑(g1 a x)) p = ∫ (v : Space), Complex.exp (-(↑a / 2) * ↑‖v‖ ^ 2 + -Complex.I * ↑⟪p, v⟫)
  · simp only [fto, g1, dot1]; congr 1; ext x; push_cast; /-> x : Space  ⊢ Complex.exp (-Complex.I * ↑⟪p, x⟫) * Complex.exp (-(↑a / 2) * ↑‖x‖ ^ 2) = Complex.exp (-(↑a / 2) * ↑‖x‖ ^ 2 + -Complex.I * ↑⟪p, x⟫) -/ rw [Complex.exp_add, mul_comm]
  --> ⊢ (↑π / (↑a / 2)) ^ (↑(Module.finrank ℝ Space) / 2) * Complex.exp ((-Complex.I) ^ 2 * ↑‖p‖ ^ 2 / (4 * (↑a / 2))) = …
  · simp [g1]; congr 2 <;> field_simp; /-> ⊢ -(↑‖p‖ ^ 2 * 2 ^ 2 / ↑a) = -(↑‖p‖ ^ 2 * 4 / ↑a) -/ ring
section
variable {E : Type} [NormedAddCommGroup E] [NormedSpace ℝ E] [FiniteDimensional ℝ E] [MeasureSpace E] [BorelSpace E]
  [(volume : Measure E).IsAddHaarMeasure] [Euc E]
lemma H_real {f : S E} {p} {r : ℝ} (h : fto dot (fun x => (f x : ℂ)) p = (Euc.k E*r : ℝ)) : H f p = r := by
  have : ft (cx f) p = _ := (congrFun (ft_eq _) p).trans h
  --> this : (ft (cx f)) p = ↑(Euc.k E * r)
  simp [H_ft, this, Euc.kp.ne']
end
lemma H_gs {a} (h : 0 < a) (p) : H (gs a) p = pw a*g1 a⁻¹ p := H_real (by simp only [gs_ap h, g1_ft h, k1, mul_assoc])
/-- radial moments -/
def mom : ℕ → ℝ → ℝ
  | 0, a => sp^3/√a
  | 1, a => 2*sp^2/a
  | n+2, a => (n+1)/a*mom n a
lemma hmom {a} (h : 0 < a) (n : ℕ) : HI (fun x : Space => ‖x‖^n*ir x^2*g1 a x) (mom n a) := by
  refine ⟨by simpa only [gs_ap h] using (Wt.mul' (Pol.norm.pow n) ir2w).int (sdec (gs a)), ?_⟩
  --> ⊢ ∫ (x : Space), (fun x => ‖x‖ ^ n * ir x ^ 2 * g1 a x) x = mom n a
  have b := half_pos h
  --> b : 0 < a / 2
  refine (integral_fun_norm_addHaar (volume : Measure Space) fun r => r^n*r⁻¹^2*rexp (-(a/2)*r^2)).trans ?_
  --> ⊢ Module.finrank ℝ Space • volume.real (Metric.ball 0 1) • ∫ (y : ℝ) in Ioi 0, y ^ (Module.finrank ℝ Space - 1) • (y ^ n * y⁻¹ ^ 2 * rexp (-(a / 2) * y ^ 2)) = mom n a
  rw [setIntegral_congr_fun measurableSet_Ioi (g := fun r : ℝ => r^(n:ℝ)*rexp (-(a/2)*r^(2:ℝ))) (fun r (h : 0 < r) => by simp; /-> r : ℝ;  h : 0 < r  ⊢ r ^ 2 * (r ^ n * (r ^ 2)⁻¹ * rexp (-(a / 2 * r ^ 2))) = r ^ n * rexp (-(a / 2 * r ^ 2)) -/ field_simp),
    integral_rpow_mul_exp_neg_mul_rpow two_pos (by linarith [n.cast_nonneg (α := ℝ)]) b]
  --> ⊢ Module.finrank ℝ Space • volume.real (Metric.ball 0 1) • ((a / 2) ^ (-(↑n + 1) / 2) * (1 / 2) * Gamma ((↑n + 1) / 2)) = mom n a
  have v : volume.real (Metric.ball (0:Space) 1) = π*4/3 := by simp [Measure.real]; /-> ⊢ 0 ≤ π * 4 / 3 -/ positivity
  simp only [v, finrank_euclideanSpace_fin, smul_eq_mul, nsmul_eq_mul, neg_div, rpow_neg b.le]
  --> ⊢ ↑3 * (π * 4 / 3 * (((a / 2) ^ ((↑n + 1) / 2))⁻¹ * (1 / 2) * Gamma ((↑n + 1) / 2))) = mom n a
  induction n using Nat.twoStepInduction with
  --> ⊢ ↑3 * (π * 4 / 3 * (((a / 2) ^ ((↑0 + 1) / 2))⁻¹ * (1 / 2) * Gamma ((↑0 + 1) / 2))) = mom 0 a
  | zero => simp only [Nat.cast_zero, zero_add, Gamma_one_half_eq, ← sqrt_eq_rpow, mom]; rw [pow_succ, sp_sq]; simp [sp]; /-> ⊢ 3 * (π * 4 / 3 * (√2 / √a * 2⁻¹ * √π)) = 2 * π * (√2 * √π) / √a -/ ring
  --> ⊢ ↑3 * (π * 4 / 3 * (((a / 2) ^ ((↑1 + 1) / 2))⁻¹ * (1 / 2) * Gamma ((↑1 + 1) / 2))) = mom 1 a
  | one => simp [mom, sp_sq]; /-> ⊢ 3 * (π * 4 / 3 * (2 / a * 2⁻¹)) = 2 * (2 * π) / a -/ ring
  | more n i _ =>
    --> i : ↑3 * (π * 4 / 3 * (((a / 2) ^ ((↑n + 1) / 2))⁻¹ * (1 / 2) * Gamma ((↑n + 1) / 2))) = mom n a
    --> a✝ : ↑3 * (π * 4 / 3 * (((a / 2) ^ ((↑(n + 1) + 1) / 2))⁻¹ * (1 / 2) * Gamma ((↑(n + 1) + 1) / 2))) = mom (n + 1) a
    --> ⊢ ↑3 * (π * 4 / 3 * (((a / 2) ^ ((↑(n + 2) + 1) / 2))⁻¹ * (1 / 2) * Gamma ((↑(n + 2) + 1) / 2))) = mom (n + 2) a
    rw [mom, ← i, show (((n+2:ℕ):ℝ)+1)/2 = (n+1)/2+1 by push_cast; ring, Gamma_add_one (by positivity), rpow_add_one b.ne']; /-> ⊢ ↑3 * (π * 4 / 3 * (((a / 2) ^ ((↑n + 1) / 2) * (a / 2))⁻¹ * (1 / 2) * ((↑n + 1) / 2 * Gamma ((↑n + 1) / 2)))) = (↑n + 1) / a * (↑3 * (π * 4 / 3 * (((a / 2) ^ ((↑n + 1) / 2))⁻¹ * (1 / 2) * Gamma ((↑n + 1) / 2)))) -/ field_simp
lemma mom2 (a) : mom 2 a = sp^3*pw a := by simp [mom,pw]; /-> ⊢ a⁻¹ * (sp ^ 3 / √a) = sp ^ 3 * ((√a)⁻¹ * a⁻¹) -/ ring
def Rad (F : Space → ℝ) (k : ℕ) := ∀ x ≠ 0, ‖x‖^k*ir x^2 = F x
lemma rad0 : Rad (fun x => ir x^2) 0 := by simp [Rad]
lemma rad1 : Rad ir 1 := fun x n => by have := norm_pos_iff.2 n; simp only [ir]; /-> this : 0 < ‖x‖  ⊢ ‖x‖ ^ 1 * ‖x‖⁻¹ ^ 2 = ‖x‖⁻¹ -/ field_simp
lemma radn (k) : Rad (fun x => ‖x‖^k) (k+2) := fun x n => by have := norm_pos_iff.2 n; simp only [ir]; field_simp; /-> this : 0 < ‖x‖  ⊢ ‖x‖ ^ (k + 2) = ‖x‖ ^ 2 * ‖x‖ ^ k -/ ring
lemma Rad.hi {F k a} (r : Rad F k) (h : 0 < a) : HI (fun x => F x*g1 a x) (mom k a) := (hmom h k).ae (ae0.mono fun x n => by rw [r x n])

abbrev Mt (n) := Matrix (Fin n) (Fin n) ℝ
section
variable {n : ℕ} {A B : Mt n}
def lw (w : Fin n → ℝ) (x : X n) : Space := ∑ i, w i • x i
@[fun_prop] lemma lw_c (w : Fin n → ℝ) : Continuous (lw w) := by unfold lw; fun_prop
@[fun_prop] lemma g1_c : Continuous fun z : ℝ × Space => g1 z.1 z.2 := by unfold g1; /-> ⊢ Continuous fun z => rexp (-(z.1 / 2) * ‖z.2‖ ^ 2) -/ fun_prop
@[simp] lemma lw_s (i : Fin n) (x) : lw (Pi.single i 1) x = x i := by simp [lw, Pi.single_apply]
def lin (L : Mt n) : X n →ₗ[ℝ] X n where
  toFun x i := lw (L i) x
  map_add' x y := by ext1; /-> x✝ : Fin n  ⊢ lw (L x✝) (x + y) = ((fun i => lw (L i) x) + fun i => lw (L i) y) x✝ -/ simp [lw, Finset.sum_add_distrib]
  map_smul' c x := by ext1; /-> x✝ : Fin n  ⊢ lw (L x✝) (c • x) = ((RingHom.id ℝ) c • fun i => lw (L i) x) x✝ -/ simp [lw, Finset.smul_sum, smul_comm c]
lemma lin_mul (A B : Mt n) (x) : lin (A*B) x = lin A (lin B x) := by
  ext1; simp [lin, lw, Matrix.mul_apply, Finset.sum_smul, Finset.smul_sum, mul_smul]; /-> x✝ : Fin n  ⊢ ∑ i, ∑ x_1, A x✝ x_1 • B x_1 i • x i = ∑ x_1, ∑ x_2, A x✝ x_1 • B x_1 x_2 • x x_2 -/ rw [Finset.sum_comm]
@[simp] lemma lin_one (x : X n) : lin 1 x = x := by ext1; /-> x✝ : Fin n  ⊢ (lin 1) x x✝ = x x✝ -/ simp [lin, lw, Matrix.one_apply]
lemma lin_t (A : Mt n) (x y) : dot x (lin Aᵀ y) = dot (lin A x) y := by
  simp [dotX, lin, lw, inner_sum, sum_inner, inner_smul_left, inner_smul_right]; /-> ⊢ ∑ x_1, ∑ x_2, A x_2 x_1 * ⟪x x_1, y x_2⟫ = ∑ x_1, ∑ x_2, A x_1 x_2 * ⟪x x_2, y x_1⟫ -/ rw [Finset.sum_comm]
lemma lin_det (L : Mt n) : LinearMap.det (lin L) = L.det^3 := by
  let e : X n ≃ₗ[ℝ] (Fin 3 → Fin n → ℝ) := ⟨⟨⟨fun x k i => x i k, fun _ _ => rfl⟩, fun _ _ => rfl⟩, fun y i => WithLp.toLp 2 fun k => y k i, fun _ => rfl, fun _ => rfl⟩
  have := LinearMap.det_pi fun _ : Fin 3 => Matrix.toLin' L
  --> this : LinearMap.det (LinearMap.pi fun i => Matrix.toLin' L ∘ₗ LinearMap.proj i) = ∏ i, LinearMap.det (Matrix.toLin' L)
  simp only [LinearMap.det_toLin', Finset.prod_const, Finset.card_fin] at this
  --> this : LinearMap.det (LinearMap.pi fun i => Matrix.toLin' L ∘ₗ LinearMap.proj i) = Matrix.det L ^ 3
  rw [← LinearMap.det_conj _ e, ← this]; congr 1; refine LinearMap.ext fun y => ?_; ext k i
  --> y : Fin 3 → Fin n → ℝ;  k : Fin 3;  i : Fin n
  --> ⊢ (↑e ∘ₗ lin L ∘ₗ ↑e.symm) y k i = (LinearMap.pi fun i => Matrix.toLin' L ∘ₗ LinearMap.proj i) y k i
  show (∑ j, L i j • WithLp.toLp 2 fun k => y k j : Space) k = _
  --> ⊢ (∑ j, L i j • WithLp.toLp 2 fun k => y k j).ofLp k = …
  simp [Matrix.mulVec, dotProduct]
def G (A : Mt n) (x : X n) := rexp (-dot x (lin A x)/2)
lemma G_eq (A : Mt n) (x) : G A x = rexp (-(∑ i, ∑ j, A i j*⟪x i,x j⟫)/2) := by simp [G, dotX, lin, lw, inner_sum, inner_smul_right]
lemma G_pos (A : Mt n) (x) : 0 < G A x := exp_pos _
@[fun_prop] lemma G_c (A : Mt n) : Continuous (G A) := by rw [funext (G_eq A)]; /-> ⊢ Continuous fun x => rexp ((-∑ i, ∑ j, A i j * ⟪x i, x j⟫) / 2) -/ fun_prop
lemma G_add (A B : Mt n) (x) : G (A+B) x = G A x*G B x := by simp only [G_eq, ← exp_add, Matrix.add_apply, add_mul, Finset.sum_add_distrib]; congr 1; /-> ⊢ -(∑ x_1, ∑ x_2, A x_1 x_2 * ⟪x x_1, x x_2⟫ + ∑ x_1, ∑ x_2, B x_1 x_2 * ⟪x x_1, x x_2⟫) / 2 = (-∑ x_1, ∑ x_2, A x_1 x_2 * ⟪x x_1, x x_2⟫) / 2 + (-∑ x_1, ∑ x_2, B x_1 x_2 * ⟪x x_1, x x_2⟫) / 2 -/ ring
lemma G_diag (d : Fin n → ℝ) (x) : G (.diagonal d) x = ∏ i, g1 (d i) (x i) := by
  simp [G_eq, g1, ← exp_sum, Matrix.diagonal_apply, neg_div, Finset.sum_div, div_mul_eq_mul_div]
lemma G_LL (L : Mt n) (x) : G (Lᵀ*L) x = ∏ i, g1 1 (lin L x i) := by
  rw [← G_diag, Matrix.diagonal_one, G, G, lin_mul, lin_t, lin_one]
open scoped MatrixOrder in
lemma fac (h : A.PosDef) : ∃ L : Mt n, L.det ≠ 0 ∧ A = Lᵀ*L := by
  obtain ⟨L,e⟩ := CStarAlgebra.nonneg_iff_eq_star_mul_self.1 h.posSemidef.nonneg
  --> L : Matrix (Fin n) (Fin n) ℝ;  e : A = star L * L
  exact ⟨L, fun z => by simpa [e,z] using h.det_pos, e⟩
lemma G_le (h : A.PosDef) (x) : G A x ≤ 1 := by
  obtain ⟨L,_,rfl⟩ := fac h
  --> L : Mt n;  left✝ : Matrix.det L ≠ 0;  h : (Lᵀ * L).PosDef  ⊢ G (Lᵀ * L) x ≤ 1
  rw [G_LL]; /-> ⊢ ∏ i, g1 1 ((lin L) x i) ≤ 1 -/ exact Finset.prod_le_one (fun _ _ => (exp_pos _).le) (by simp [g1])
def Gs (A : Mt n) : S (X n) := toS (G A)
lemma Gs_ap (h : A.PosDef) (x) : Gs A x = G A x := by
  obtain ⟨L,d,rfl⟩ := fac h
  --> L : Mt n;  d : Matrix.det L ≠ 0;  h : (Lᵀ * L).PosDef  ⊢ (Gs (Lᵀ * L)) x = G (Lᵀ * L) x
  obtain ⟨f,e⟩ := sgau (PiLp 2 fun _ : Fin n => Space) one_pos
  --> f : S (PiLp 2 fun x => Space);  e : ∀ (x : PiLp 2 fun x => Space), f x = rexp (-(1 / 2) * ‖x‖ ^ 2)
  refine toS_ap ⟨pb (((lin L).equivOfDetNeZero (by simpa [lin_det])).toContinuousLinearEquiv.trans (PiLp.continuousLinearEquiv 2 ℝ _).symm) f, fun x => ?_⟩ x
  --> ⊢ ((pb (((lin L).equivOfDetNeZero ⋯).toContinuousLinearEquiv.trans (PiLp.continuousLinearEquiv 2 ℝ fun a => Space).symm)) f) x = G (Lᵀ * L) x
  rw [pb_ap, e, G_LL, PiLp.norm_sq_eq_of_L2, Finset.mul_sum, exp_sum]; /-> ⊢ ∏ x_1, rexp (-(1 / 2) * ‖(… x).ofLp x_1‖ ^ 2) = ∏ i, g1 1 ((lin L) x i) -/ rfl
def Z (A : Mt n) := sp^(3*n)*pw A.det
lemma Z_pos (h : A.PosDef) : 0 < Z A := mul_pos (pow_pos sp_pos _) (pw_pos h.det_pos)
lemma G_ft (h : A.PosDef) (p) : fto dot (fun x => (G A x : ℂ)) p = (Z A*G A⁻¹ p : ℝ) := by
  obtain ⟨L,d,rfl⟩ := fac h
  --> L : Mt n;  d : Matrix.det L ≠ 0;  h : (Lᵀ * L).PosDef
  --> ⊢ fto dot (fun x => ↑(G (Lᵀ * L) x)) p = ↑(Z (Lᵀ * L) * G (Lᵀ * L)⁻¹ p)
  have e : (Lᵀ*L)⁻¹ = L⁻¹ᵀᵀ*L⁻¹ᵀ := by simp [Matrix.mul_inv_rev, Matrix.transpose_nonsing_inv]
  have k (x) : dot p x = dot (lin L⁻¹ᵀ p) (lin L x) := by rw [← lin_t, ← lin_mul]; /-> ⊢ dot p x = dot p ((lin (L⁻¹ᵀᵀ * L)) x) -/ simp [d]
  rw [e, fto]; simp only [k, G_LL]
  --> ⊢ ∫ (x : X n), Complex.exp (-Complex.I * ↑(dot ((lin L⁻¹ᵀ) p) ((lin L) x))) * ↑(∏ i, g1 1 ((lin L) x i)) = ↑(Z (Lᵀ * L) * ∏ i, g1 1 ((lin L⁻¹ᵀ) p i))
  generalize lin L⁻¹ᵀ p = q
  --> q : X n
  --> ⊢ ∫ (x : X n), Complex.exp (-Complex.I * ↑(dot q ((lin L) x))) * ↑(∏ i, g1 1 ((lin L) x i)) = ↑(Z (Lᵀ * L) * ∏ i, g1 1 (q i))
  simp only [dotX, Complex.ofReal_sum, Complex.ofReal_prod, Finset.mul_sum, Complex.exp_sum, ← Finset.prod_mul_distrib]
  --> ⊢ ∫ (x : X n), ∏ x_1, Complex.exp (-Complex.I * ↑⟪q x_1, (lin L) x x_1⟫) * ↑(g1 1 ((lin L) x x_1)) = ↑(Z (Lᵀ * L) * ∏ i, g1 1 (q i))
  rw [← integral_map (φ := lin L) (f := fun y : X n => ∏ i, Complex.exp (-Complex.I*(⟪q i,y i⟫:ℝ))*(g1 1 (y i):ℂ)) (lin L).continuous_of_finiteDimensional.aemeasurable (Continuous.aestronglyMeasurable (by fun_prop)),
    Measure.map_linearMap_addHaar_eq_smul_addHaar _ (by simpa [lin_det]), integral_smul_measure, integral_fintype_prod_volume_eq_prod (fun i (y : Space) => Complex.exp (-Complex.I*(⟪q i,y⟫:ℝ))*(g1 1 y:ℂ))]
  --> ⊢ (ENNReal.ofReal |(LinearMap.det (lin L))⁻¹|).toReal • ∏ i, ∫ (x : Space), Complex.exp (-Complex.I * ↑⟪q i, x⟫) * ↑(g1 1 x) = ↑(Z (Lᵀ * L) * ∏ i, g1 1 (q i))
  have := g1_ft one_pos; simp only [fto, dot1] at this
  --> this : ∀ (p : Space), ∫ (x : Space), Complex.exp (-Complex.I * ↑⟪p, x⟫) * ↑(g1 1 x) = ↑(sp ^ 3 * pw 1 * g1 1⁻¹ p)
  simp only [this, Z, Matrix.det_mul, Matrix.det_transpose, ← sq, pw_sq, lin_det, ENNReal.toReal_ofReal (abs_nonneg _)]
  --> ⊢ |(Matrix.det L ^ 3)⁻¹| • ∏ x, ↑(sp ^ 3 * pw 1 * g1 1⁻¹ (q x)) = ↑(sp ^ (3 * n) * (|Matrix.det L| ^ 3)⁻¹ * ∏ i, g1 1 (q i))
  simp [pw, Finset.prod_mul_distrib]; /-> ⊢ (↑|Matrix.det L| ^ 3)⁻¹ * ((↑sp ^ 3) ^ n * ∏ x, ↑(g1 1 (q x))) = ↑sp ^ (3 * n) * (↑|Matrix.det L| ^ 3)⁻¹ * ∏ i, ↑(g1 1 (q i)) -/ ring
lemma hG (h : A.PosDef) : HI (G A) (Z A) := .of (by
  --> ⊢ ∫ (x : X n), G A x = Z A
  have := G_ft h 0
  --> this : fto dot (fun x => ↑(G A x)) 0 = ↑(Z A * G A⁻¹ 0)
  rw [G_eq A⁻¹] at this; simpa [fto, dotX, integral_complex_ofReal] using this) (Z_pos h).ne'
lemma H_Gs (h : A.PosDef) (p) : H (Gs A) p = pw A.det*G A⁻¹ p := H_real (by simp only [Gs_ap h, G_ft h, kX, Z, mul_assoc])
def bq (A : Mt n) (v w : Fin n → ℝ) := v ⬝ᵥ A *ᵥ w
lemma bq_eq (A : Mt n) (v w) : bq A v w = ∑ i, ∑ j, v i*(A i j*w j) := by simp [bq, dotProduct, Matrix.mulVec, Finset.mul_sum]
lemma bq_pos (h : A.PosDef) {w} (z : w ≠ 0) : 0 < bq A w w := h.dotProduct_mulVec_pos z
lemma pds (h : A.PosDef) (w) : w ᵥ* A = A *ᵥ w := by rw [← Matrix.mulVec_transpose, show Aᵀ = A from h.1]
lemma bq_s (h : A.PosDef) (v w) : bq A v w = bq A w v := by rw [bq, Matrix.dotProduct_mulVec, pds h, dotProduct_comm]; rfl
lemma marg (h : A.PosDef) {w} (z : w ≠ 0) {F : Space → ℝ} (m : Measurable F) {r} (k : HI (fun x => F x*g1 (bq A⁻¹ w w)⁻¹ x) r) :
    HI (fun x => F (lw w x)*G A x) (Z A*(r/mom 2 (bq A⁻¹ w w)⁻¹)) := by
  have b := inv_pos.2 (bq_pos h.inv z)
  --> b : 0 < (bq A⁻¹ w w)⁻¹
  set a := (bq A⁻¹ w w)⁻¹ with ha
  --> ⊢ HI (fun x => F (lw w x) * G A x) (Z A * (r / mom 2 a))
  have z0 := Z_pos h; have p0 := pw_pos b; have s0 := sp_pos
  --> z0 : 0 < Z A;  p0 : 0 < pw a;  s0 : 0 < sp
  set c := Z A/mom 2 a with hc
  have c0 (x) : 0 ≤ c*g1 a x := by rw [hc, mom2, g1]; /-> ⊢ 0 ≤ Z A / (sp ^ 3 * pw a) * rexp (-(a / 2) * ‖x‖ ^ 2) -/ positivity
  let μ : Measure (X n) := volume.withDensity fun x => ((G A x).toNNReal : ENNReal)
  let ν : Measure Space := volume.withDensity fun x => ((c*g1 a x).toNNReal : ENNReal)
  have : IsFiniteMeasure μ := isFiniteMeasure_withDensity_ofReal (hG h).1.2
  have : IsFiniteMeasure ν := isFiniteMeasure_withDensity_ofReal (Integrable.const_mul (by simpa using ((radn 0).hi b).1) c).2
  have m1 : Measurable fun x => (G A x).toNNReal := by fun_prop
  have m2 : Measurable fun x => (c*g1 a x).toNNReal := by unfold g1; /-> ⊢ Measurable fun x => (c * rexp (-(a / 2) * ‖x‖ ^ 2)).toNNReal -/ fun_prop
  have e : μ.map (lw w) = ν := by
    apply Measure.ext_of_charFun; ext u
    --> u : Space  ⊢ charFun (Measure.map (lw w) μ) u = charFun ν u
    rw [charFun_apply, charFun_apply, integral_map (lw_c w).aemeasurable (Continuous.aestronglyMeasurable (by fun_prop)), integral_withDensity_eq_integral_smul m1, integral_withDensity_eq_integral_smul m2]
    --> ⊢ ∫ (x : X n), (G A x).toNNReal • Complex.exp (↑⟪lw w x, u⟫ * Complex.I) ∂volume = ∫ (x : Space), (c * g1 a x).toNNReal • Complex.exp (↑⟪x, u⟫ * Complex.I) ∂volume
    simp only [NNReal.smul_def, coe_toNNReal _ (c0 _), coe_toNNReal _ (G_pos A _).le, Complex.real_smul]
    --> ⊢ ∫ (x : X n), ↑(G A x) * … ∂volume = ∫ (x : Space), ↑(c * g1 a x) * Complex.exp (↑⟪x, u⟫ * Complex.I) ∂volume
    refine Eq.trans ?_ ((G_ft h fun i => w i • -u).trans (Eq.trans ?_ ((congrArg ((c:ℂ)*·) (g1_ft b (-u))).symm.trans ?_)))
    --> ⊢ … = fto dot (fun x => ↑(G A x)) fun i => w i • -u
    · unfold fto; congr 1; ext x; /-> x : X n  ⊢ … = Complex.exp (-Complex.I * ↑(dot (fun i => w i • -u) x)) * (fun x => ↑(G A x)) x -/ simp [dotX, lw, sum_inner, inner_sum, inner_smul_left, inner_smul_right, real_inner_comm, mul_comm]
    --> ⊢ ↑(Z A * G A⁻¹ fun i => w i • -u) = ↑c * ↑(sp ^ 3 * pw a * g1 a⁻¹ (-u))
    · have : G A⁻¹ (fun i => w i • -u) = g1 a⁻¹ (-u) := by
        rw [G_eq, g1, ha, inv_inv, bq_eq]; congr 1
        --> ⊢ (-∑ i, ∑ j, A⁻¹ i j * ⟪w i • -u, w j • -u⟫) / 2 = -((∑ i, ∑ j, w i * (A⁻¹ i j * w j)) / 2) * ‖-u‖ ^ 2
        simp only [real_inner_smul_left, real_inner_smul_right, real_inner_self_eq_norm_sq, neg_div, neg_mul, Finset.sum_div, Finset.sum_mul]
        --> ⊢ -∑ x, ∑ i, A⁻¹ x i * (w i * (w x * ‖-u‖ ^ 2)) / 2 = -∑ x, ∑ i, w x * (A⁻¹ x i * w i) / 2 * ‖-u‖ ^ 2
        congr! 3; /-> x✝¹ : Fin n;  a✝¹ : x✝¹ ∈ Finset.univ;  x✝ : Fin n;  a✝ : x✝ ∈ Finset.univ  ⊢ A⁻¹ x✝¹ x✝ * (w x✝ * (w x✝¹ * ‖-u‖ ^ 2)) / 2 = w x✝¹ * (A⁻¹ x✝¹ x✝ * w x✝) / 2 * ‖-u‖ ^ 2 -/ ring
      norm_cast; rw [this, hc, mom2]; /-> ⊢ Z A * g1 a⁻¹ (-u) = Z A / (sp ^ 3 * pw a) * (sp ^ 3 * pw a * g1 a⁻¹ (-u)) -/ field_simp
    --> ⊢ ↑c * fto dot (fun x => ↑(g1 a x)) (-u) = …
    · rw [fto, ← integral_const_mul]; congr 1; ext x; simp [dot1, real_inner_comm]; /-> x : Space  ⊢ ↑c * (Complex.exp (Complex.I * ↑⟪u, x⟫) * ↑(g1 a x)) = ↑c * ↑(g1 a x) * Complex.exp (↑⟪u, x⟫ * Complex.I) -/ ring_nf
  have i : Integrable F ν ∧ ∫ x, F x ∂ν = Z A*(r/mom 2 a) := by
    rw [integrable_withDensity_iff_integrable_smul m2, integral_withDensity_eq_integral_smul m2]
    --> ⊢ Integrable (fun x => (c * g1 a x).toNNReal • F x) volume ∧ ∫ (x : Space), (c * g1 a x).toNNReal • F x ∂volume = Z A * (r / mom 2 a)
    exact (k.mul c).cg (fun x => by simp [NNReal.smul_def, c0]; ring) (by rw [hc]; /-> ⊢ Z A / mom 2 a * r = Z A * (r / mom 2 a) -/ ring)
  rw [← e, integrable_map_measure m.aestronglyMeasurable (lw_c w).aemeasurable, integral_map (lw_c w).aemeasurable m.aestronglyMeasurable, integrable_withDensity_iff_integrable_smul m1, integral_withDensity_eq_integral_smul m1] at i
  --> i : Integrable (fun x => (G A x).toNNReal • (F ∘ lw w) x) volume ∧ ∫ (x : X n), (G A x).toNNReal • F (lw w x) ∂volume = Z A * (r / mom 2 a)
  exact HI.cg i (fun x => by simp [NNReal.smul_def, (G_pos A x).le, mul_comm]) rfl
lemma G_ir (h : A.PosDef) {w} (z : w ≠ 0) : HI (fun x => ir (lw w x)*G A x) (Z A*(2/sp/√(bq A⁻¹ w w))) := by
  have b := bq_pos h.inv z; have := sp_pos
  --> b : 0 < bq A⁻¹ w w;  this : 0 < sp
  exact (marg h z ir_m (rad1.hi (inv_pos.2 b))).cg (fun _ => rfl) (by congr 1; simp [mom]; /-> ⊢ 2 * sp ^ 2 * bq A⁻¹ w w / (bq A⁻¹ w w * (sp ^ 3 * √(bq A⁻¹ w w))) = 2 / sp / √(bq A⁻¹ w w) -/ field_simp)
lemma G_ir2 (h : A.PosDef) {w} (z : w ≠ 0) : HI (fun x => ir (lw w x)^2*G A x) (Z A*(1/bq A⁻¹ w w)) := by
  have b := bq_pos h.inv z; have := sp_pos
  --> b : 0 < bq A⁻¹ w w;  this : 0 < sp
  exact (marg h z (by fun_prop) (rad0.hi (inv_pos.2 b))).cg (fun _ => rfl) (by congr 1; simp [mom]; /-> ⊢ sp ^ 3 * √(bq A⁻¹ w w) / (bq A⁻¹ w w * (sp ^ 3 * √(bq A⁻¹ w w))) = (bq A⁻¹ w w)⁻¹ -/ field_simp)
@[simp] lemma bq_l (A : Mt n) (i v) : bq A (Pi.single i 1) v = (A *ᵥ v) i := by simp [bq]
lemma bq_ss (A : Mt n) (i j) : bq A (Pi.single i 1) (Pi.single j 1) = A i j := by simp
lemma G_r2 (h : A.PosDef) (i) : HI (fun x => ‖x i‖^2*G A x) (Z A*(3*A⁻¹ i i)) := by
  have z : (Pi.single i 1 : Fin n → ℝ) ≠ 0 := by simp
  have b := h.inv.diag_pos (i := i); have := sp_pos
  --> b : 0 < A⁻¹ i i;  this : 0 < sp
  exact (marg h z (by fun_prop) ((radn 2).hi (inv_pos.2 (bq_pos h.inv z)))).cg (by simp) (by congr 1; simp [mom]; field_simp; /-> ⊢ 2 + 1 = 3 -/ norm_num)
lemma G_r4 (h : A.PosDef) (i) : HI (fun x => ‖x i‖^4*G A x) (Z A*(15*A⁻¹ i i^2)) := …  -- left out, as it's much like another proof
def r1 (A : Mt n) (s : ℝ) (w : Fin n → ℝ) := A+s • Matrix.vecMulVec w w
lemma G_r1 (A : Mt n) (s w x) : G (r1 A s w) x = G A x*g1 s (lw w x) := by
  rw [r1, G_add]; congr 1; rw [G_eq, g1, ← real_inner_self_eq_norm_sq]; congr 1
  --> ⊢ (-∑ i, ∑ j, (s • Matrix.vecMulVec w w) i j * ⟪x i, x j⟫) / 2 = -(s / 2) * ⟪lw w x, lw w x⟫
  rw [lw, sum_inner]
  --> ⊢ (-∑ i, ∑ j, (s • Matrix.vecMulVec w w) i j * ⟪x i, x j⟫) / 2 = -(s / 2) * ∑ i, ⟪w i • x i, ∑ i, w i • x i⟫
  simp only [inner_sum, real_inner_smul_left, real_inner_smul_right, neg_div, neg_mul, Finset.sum_div, Finset.mul_sum, Matrix.smul_apply, Matrix.vecMulVec_apply, smul_eq_mul, Finset.sum_neg_distrib]
  --> ⊢ -∑ x_1, ∑ i, s * (w x_1 * w i) * ⟪x x_1, x i⟫ / 2 = -∑ x_1, ∑ x_2, s / 2 * (w x_2 * (w x_1 * ⟪x x_1, x x_2⟫))
  congr! 3; /-> x✝¹ : Fin n;  a✝¹ : x✝¹ ∈ Finset.univ;  x✝ : Fin n;  a✝ : x✝ ∈ Finset.univ  ⊢ s * (w x✝¹ * w x✝) * ⟪x x✝¹, x x✝⟫ / 2 = s / 2 * (w x✝ * (w x✝¹ * ⟪x x✝¹, x x✝⟫)) -/ ring
lemma vv_psd {s : ℝ} (p : 0 ≤ s) (w : Fin n → ℝ) : (s • Matrix.vecMulVec w w).PosSemidef := (Matrix.posSemidef_vecMulVec_self_star w).smul p
lemma r1_pd (h : A.PosDef) {s} (p : 0 ≤ s) (w) : (r1 A s w).PosDef := h.add_posSemidef (vv_psd p w)
lemma r1_det (h : A.PosDef) (s w) : (r1 A s w).det = A.det*(1+s*bq A⁻¹ w w) := by
  rw [r1, ← Matrix.smul_vecMulVec, Matrix.vecMulVec_eq Unit, Matrix.det_add_replicateCol_mul_replicateRow h.det_pos.ne'.isUnit, Matrix.det_unique (n := Unit), Matrix.mul_assoc, ← Matrix.replicateCol_mulVec]
  --> ⊢ Matrix.det A * (1 + Matrix.replicateRow Unit w * Matrix.replicateCol Unit (A⁻¹ *ᵥ s • w)) default default = Matrix.det A * (1 + s * bq A⁻¹ w w)
  simp [bq, Matrix.mulVec_smul]
lemma r1_pos (h : A.PosDef) {s w} (k : (r1 A s w).PosDef) : 0 < 1+s*bq A⁻¹ w w := pos_of_mul_pos_right (r1_det h s w ▸ k.det_pos) h.det_pos.le
lemma r1_Z (h : A.PosDef) (s w) : Z (r1 A s w) = Z A*pw (1+s*bq A⁻¹ w w) := by rw [Z, r1_det h, pw_mul h.det_pos.le, Z, mul_assoc]
lemma r1_inv (h : A.PosDef) {s w} (k : (r1 A s w).PosDef) : (r1 A s w)⁻¹ = r1 A⁻¹ (-s/(1+s*bq A⁻¹ w w)) (A⁻¹ *ᵥ w) := by
  have p := (r1_pos h k).ne'
  --> p : 1 + s * bq A⁻¹ w w ≠ 0
  apply Matrix.inv_eq_right_inv
  --> ⊢ r1 A s w * r1 A⁻¹ (-s / (1 + s * bq A⁻¹ w w)) (A⁻¹ *ᵥ w) = 1
  simp only [r1, add_mul, mul_add, Matrix.smul_mul, Matrix.mul_smul, Matrix.vecMulVec_mul_vecMulVec]
  --> ⊢ A * A⁻¹ + s • (Matrix.vecMulVec w w * A⁻¹) + ((-s / (1 + s * bq A⁻¹ w w)) • (A * Matrix.vecMulVec (A⁻¹ *ᵥ w) (A⁻¹ *ᵥ w)) + (-s / (1 + s * bq A⁻¹ w w)) • s • Matrix.vecMulVec w ((w ⬝ᵥ A⁻¹ *ᵥ w) • A⁻¹ *ᵥ w)) = 1
  simp only [Matrix.mul_vecMulVec, Matrix.vecMulVec_mul, pds h.inv, Matrix.mulVec_mulVec, Matrix.mul_nonsing_inv _ h.det_pos.ne'.isUnit, Matrix.one_mulVec, Matrix.vecMulVec_smul]
  --> ⊢ 1 + s • Matrix.vecMulVec w (A⁻¹ *ᵥ w) + ((-s / (1 + s * bq A⁻¹ w w)) • Matrix.vecMulVec w (A⁻¹ *ᵥ w) + (-s / (1 + s * bq A⁻¹ w w)) • s • (w ⬝ᵥ A⁻¹ *ᵥ w) • Matrix.vecMulVec w (A⁻¹ *ᵥ w)) = 1
  rw [← bq]; match_scalars; rfl; field_simp; /-> ⊢ s * (1 + s * bq A⁻¹ w w + (-1 + -(s * bq A⁻¹ w w))) = (1 + s * bq A⁻¹ w w) * 0 -/ ring
lemma bq_r1 (A : Mt n) (s w v) : bq (r1 A s w) v v = bq A v v+s*(v ⬝ᵥ w)^2 := by
  simp [bq, r1, Matrix.add_mulVec, Matrix.smul_mulVec, Matrix.vecMulVec_mulVec, dotProduct_comm w v, sq]
lemma r1_bq (h : A.PosDef) {s w} (k : (r1 A s w).PosDef) (v) : bq (r1 A s w)⁻¹ v v = bq A⁻¹ v v-s*bq A⁻¹ v w^2/(1+s*bq A⁻¹ w w) := by
  rw [r1_inv h k, bq_r1, ← bq]; /-> ⊢ bq A⁻¹ v v + -s / (1 + s * bq A⁻¹ w w) * bq A⁻¹ v w ^ 2 = … -/ ring
lemma G_g1 (h : A.PosDef) {s} (p : 0 ≤ s) (i) : HI (fun x => g1 s (x i)*G A x) (Z A*pw (1+s*A⁻¹ i i)) :=
  (hG (r1_pd h p (Pi.single i 1))).cg (by simp [G_r1, mul_comm]) (by simp [r1_Z h])
abbrev U01 : Set ℝ := Ioo 0 1
lemma u01 {t} (h : t ∈ U01) : 0 < 1-t^2 := by nlinarith [h.1,h.2]
lemma ftc {F f : ℝ → ℝ} (c : ContinuousOn F (Icc 0 1)) (d : ∀ t ∈ U01, HasDerivAt F (f t) t) (p : ∀ t ∈ U01, 0 ≤ f t) : IntegrableOn f U01 ∧ ∫ t in U01, f t = F 1-F 0 := by
  have i := intervalIntegral.integrableOn_deriv_of_nonneg c d p
  --> i : IntegrableOn f (Ioc 0 1) volume
  refine ⟨i.mono_set Ioo_subset_Ioc_self, ?_⟩
  --> ⊢ ∫ (t : ℝ) in U01, f t = F 1 - F 0
  rw [← integral_Ioc_eq_integral_Ioo, ← intervalIntegral.integral_of_le zero_le_one]
  --> ⊢ ∫ (x : ℝ) in 0..1, f x = F 1 - F 0
  exact intervalIntegral.integral_eq_sub_of_hasDerivAt_of_le zero_le_one c d ((intervalIntegrable_iff_integrableOn_Ioc_of_le zero_le_one).2 i)
lemma dtau {a t : ℝ} (h : 0 < 1-t^2*a) : HasDerivAt (fun t => t/√(1-t^2*a)) (pw (1-t^2*a)) t := by
  have s := sqrt_pos.2 h; have q := sq_sqrt h.le
  --> s : 0 < √(1 - t ^ 2 * a);  q : √(1 - t ^ 2 * a) ^ 2 = 1 - t ^ 2 * a
  refine ((hasDerivAt_id' t).fun_div ((((hasDerivAt_pow 2 t).mul_const a).const_sub 1).sqrt h.ne') s.ne').congr_deriv ?_
  --> ⊢ (1 * √(1 - t ^ 2 * a) - t * (-(↑2 * t ^ (2 - 1) * a) / (2 * √(1 - t ^ 2 * a)))) / √(1 - t ^ 2 * a) ^ 2 = pw (1 - t ^ 2 * a)
  rw [q, pw]; field_simp; rw [q]; simp; /-> ⊢ (1 - t ^ 2 * a) * 2 + t * a * 2 * t = 2 -/ ring
lemma apos {a t : ℝ} (h : 0 < 1-a) (m : t ∈ Icc (0:ℝ) 1) : 0 < 1-t^2*a := by
  have : t^2 ≤ 1 := by nlinarith [m.1,m.2]
  rcases le_total a 0 with k|k <;> nlinarith [sq_nonneg t]
def Dw (v : Fin n → ℝ) (x : X n) := ∫ t in U01, g1 (-t^2) (lw v x)
lemma Dw_pos (v : Fin n → ℝ) (x) : 0 ≤ Dw v x := integral_nonneg fun _ => (exp_pos _).le
@[fun_prop] lemma Dw_m (v : Fin n → ℝ) : Measurable (Dw v) :=
  (StronglyMeasurable.integral_prod_right (f := fun x (t : ℝ) => g1 (-t^2) (lw v x)) (Continuous.stronglyMeasurable (by unfold g1; fun_prop))).measurable
lemma r1_mid {v} (k : (r1 A (-1) v).PosDef) {t} (m : t ∈ U01) : (r1 A (-t^2) v).PosDef := by
  convert r1_pd k (u01 m).le v using 1; simp only [r1]; /-> ⊢ A + -t ^ 2 • Matrix.vecMulVec v v = A + -1 • Matrix.vecMulVec v v + (1 - t ^ 2) • Matrix.vecMulVec v v -/ module
lemma G_D (h : A.PosDef) {v} (k : (r1 A (-1) v).PosDef) : HI (fun x => G A x*Dw v x) (Z A/√(1-bq A⁻¹ v v)) := by
  have a : 0 < 1-bq A⁻¹ v v := by linarith [r1_pos h k]
  obtain ⟨i,e⟩ := ftc (fun t m => (dtau (apos a m)).continuousAt.continuousWithinAt) (fun t m => dtau (apos a (Ioo_subset_Icc_self m))) fun t m => (pw_pos (apos a (Ioo_subset_Icc_self m))).le
  --> i : IntegrableOn (fun t => pw (1 - t ^ 2 * bq A⁻¹ v v)) U01 volume
  --> e : ∫ (t : ℝ) in U01, pw (1 - t ^ 2 * bq A⁻¹ v v) = 1 / √(1 - 1 ^ 2 * bq A⁻¹ v v) - 0 / √(1 - 0 ^ 2 * bq A⁻¹ v v)
  refine (HI.ton (F := fun t x => G A x*g1 (-t^2) (lw v x)) measurableSet_Ioo (by unfold g1; fun_prop) (fun _ _ _ => by unfold G g1; /-> x✝² : ℝ;  x✝¹ : x✝² ∈ Ioo 0 1;  x✝ : X n  ⊢ 0 ≤ rexp (-dot x✝ ((lin A) x✝) / 2) * rexp (-(-x✝² ^ 2 / 2) * ‖lw v x✝‖ ^ 2) -/ positivity)
    (fun t m => (hG (r1_mid k m)).cg (G_r1 _ _ _) (by rw [r1_Z h]; congr 2; ring)) (i.const_mul (Z A))).cg (fun x => integral_const_mul _ _) ?_
  --> ⊢ ∫ (t : ℝ) in Ioo 0 1, Z A * pw (1 - t ^ 2 * bq A⁻¹ v v) = Z A / √(1 - bq A⁻¹ v v)
  rw [integral_const_mul, e]; /-> ⊢ Z A * (1 / √(1 - 1 ^ 2 * bq A⁻¹ v v) - 0 / √(1 - 0 ^ 2 * bq A⁻¹ v v)) = Z A / √(1 - bq A⁻¹ v v) -/ simp [div_eq_mul_inv]
def asq (r : ℝ) : ℝ := if r = 0 then 1 else 2*arctan (r/(1+√(1-r*r)))/r
lemma dasq (c : ℝ) : Continuous (fun y => y*asq (c*y)) ∧ ∀ y, 0 < 1-(c*y)*(c*y) → HasDerivAt (fun y => y*asq (c*y)) (1/√(1-(c*y)*(c*y))) y := by
  by_cases z : c = 0
  --> z : c = 0
  · simp [z, asq, continuous_id', hasDerivAt_id']
  --> z : ¬c = 0
  have this (y : ℝ) : y*asq (c*y) = 2/c*arctan (c*y/(1+√(1-(c*y)*(c*y)))) := by
    by_cases e : y = 0; simp [e]; rw [asq, if_neg (mul_ne_zero z e)]; /-> e : ¬y = 0  ⊢ y * (2 * … / (c * y)) = 2 / c * arctan (c * y / (1 + √(1 - c * y * (c * y)))) -/ field_simp
  simp only [this]
  --> ⊢ (Continuous fun y => 2 / c * arctan (c * y / (1 + √(1 - c * y * (c * y))))) ∧ ∀ (y : ℝ), 0 < 1 - c * y * (c * y) → HasDerivAt (fun y => 2 / c * arctan (c * y / (1 + √(1 - c * y * (c * y))))) (1 / √(1 - c * y * (c * y))) y
  refine ⟨by fun_prop (disch := intros; positivity), fun y p => ?_⟩
  --> y : ℝ;  p : 0 < 1 - c * y * (c * y)
  have d := (hasDerivAt_id' y).const_mul c
  --> d : HasDerivAt (fun y => c * y) (c * 1) y
  refine ((d.fun_div ((((d.fun_mul d).const_sub 1).sqrt p.ne').const_add 1) (by positivity)).arctan.const_mul (2/c)).congr_deriv ?_
  --> ⊢ 2 / c * (1 / (1 + … ^ 2) * ((c * 1 * (1 + √(1 - c * y * (c * y))) - c * y * (-(c * 1 * (c * y) + c * y * (c * 1)) / (2 * √(1 - c * y * (c * y))))) / (1 + √(1 - c * y * (c * y))) ^ 2)) = 1 / √(1 - c * y * (c * y))
  have s := sqrt_pos.2 p; have q := sq_sqrt p.le
  --> s : 0 < √(1 - c * y * (c * y));  q : √(1 - c * y * (c * y)) ^ 2 = 1 - c * y * (c * y)
  generalize √(1-(c*y)*(c*y)) = r at *
  --> r : ℝ;  s : 0 < r;  q : r ^ 2 = 1 - c * y * (c * y)
  --> ⊢ 2 / c * (1 / (1 + (c * y / (1 + r)) ^ 2) * ((c * 1 * (1 + r) - c * y * (… / (2 * r))) / (1 + r) ^ 2)) = 1 / r
  field_simp; /-> ⊢ 2 * r * (1 + r) - -(c ^ 2 * y ^ 2 * (1 + 1)) = (1 + r) ^ 2 + c ^ 2 * y ^ 2 -/ linarith
lemma G_DD (h : A.PosDef) {v w} (k : (r1 A (-1) v).PosDef) (l : (r1 A (-1) w).PosDef) (o : ∀ t ∈ U01, (r1 (r1 A (-t^2) w) (-1) v).PosDef) :
    HI (fun x => G A x*Dw v x*Dw w x) (Z A/√(1-bq A⁻¹ v v)/√(1-bq A⁻¹ w w)*asq (bq A⁻¹ v w/√(1-bq A⁻¹ v v)/√(1-bq A⁻¹ w w))) := by
  have a : 0 < 1-bq A⁻¹ v v := by linarith [r1_pos h k]
  have b : 0 < 1-bq A⁻¹ w w := by linarith [r1_pos h l]
  set c := bq A⁻¹ v w/√(1-bq A⁻¹ v v) with hc
  --> ⊢ HI (fun x => G A x * Dw v x * Dw w x) (… * asq (c / √(1 - bq A⁻¹ w w)))
  have b' (t) (m : t ∈ U01) := apos b (Ioo_subset_Icc_self m)
  --> b' : ∀ t ∈ U01, 0 < 1 - t ^ 2 * bq A⁻¹ w w
  have nn (t : ℝ) : 1+ -t^2*bq A⁻¹ w w = 1-t^2*bq A⁻¹ w w := by ring
  have q (t) (m : t ∈ U01) : 1-bq (r1 A (-t^2) w)⁻¹ v v = (1-bq A⁻¹ v v)*(1-(c*(t/√(1-t^2*bq A⁻¹ w w)))*(c*(t/√(1-t^2*bq A⁻¹ w w)))) := by
    have := b' t m
    --> this : 0 < 1 - t ^ 2 * bq A⁻¹ w w
    rw [r1_bq h (r1_mid l m), ← sq, mul_pow, hc, div_pow, div_pow, sq_sqrt a.le, sq_sqrt this.le, nn]; field_simp; /-> ⊢ 1 - t ^ 2 * bq A⁻¹ w w - (bq A⁻¹ v v * (1 - t ^ 2 * bq A⁻¹ w w) - -(t ^ 2 * bq A⁻¹ v w ^ 2)) = (1 - t ^ 2 * bq A⁻¹ w w) * (1 - bq A⁻¹ v v) - t ^ 2 * bq A⁻¹ v w ^ 2 -/ ring
  obtain ⟨i,e⟩ := ftc ((dasq c).1.comp_continuousOn fun t m => (dtau (apos b m)).continuousAt.continuousWithinAt)
    (fun t m => ((dasq c).2 (t/√(1-t^2*bq A⁻¹ w w)) (pos_of_mul_pos_right (by linarith [q t m, r1_pos (r1_mid l m) (o t m)]) a.le)).comp t (dtau (b' t m)))
    fun t m => mul_nonneg (by positivity) (pw_pos (b' t m)).le
  --> i : IntegrableOn (fun t => 1 / √(1 - c * (t / √(1 - t ^ 2 * bq A⁻¹ w w)) * (c * (t / √(1 - t ^ 2 * bq A⁻¹ w w)))) * pw (1 - t ^ 2 * bq A⁻¹ w w)) U01 volume
  --> e : ∫ (t : ℝ) in U01, 1 / √(1 - c * (t / √(1 - t ^ 2 * bq A⁻¹ w w)) * (c * (t / √(1 - t ^ 2 * bq A⁻¹ w w)))) * pw (1 - t ^ 2 * bq A⁻¹ w w) = ((fun y => y * asq (c * y)) ∘ fun t => t / √(1 - t ^ 2 * bq A⁻¹ w w)) 1 - ((fun y => y * asq (c * y)) ∘ fun t => t / √(1 - t ^ 2 * bq A⁻¹ w w)) 0
  refine (HI.ton (F := fun t x => G A x*Dw v x*g1 (-t^2) (lw w x)) measurableSet_Ioo (by unfold g1; fun_prop) (fun _ _ x => by have := Dw_pos v x; unfold G g1; /-> x✝ : x✝¹ ∈ Ioo 0 1;  x : X n;  this : 0 ≤ Dw v x  ⊢ 0 ≤ rexp (-dot x ((lin A) x) / 2) * Dw v x * rexp (-(-x✝¹ ^ 2 / 2) * ‖lw w x‖ ^ 2) -/ positivity)
    (fun t m => (G_D (r1_mid l m) (o t m)).cg (fun x => by rw [G_r1]; ring) (by rw [r1_Z h, q t m, sqrt_mul a.le, nn]; ring)) (i.const_mul (Z A/√(1-bq A⁻¹ v v)))).cg (fun x => integral_const_mul _ _) ?_
  --> ⊢ ∫ (t : ℝ) in Ioo 0 1, Z A / √(1 - bq A⁻¹ v v) * (1 / √(1 - c * (t / √(1 - t ^ 2 * bq A⁻¹ w w)) * (c * (t / √(1 - t ^ 2 * bq A⁻¹ w w)))) * pw (1 - t ^ 2 * bq A⁻¹ w w)) = … * asq (c / √(1 - bq A⁻¹ w w))
  rw [integral_const_mul, e]; /-> ⊢ Z A / √(1 - bq A⁻¹ v v) * (((fun y => y * asq (c * y)) ∘ fun t => t / √(1 - t ^ 2 * bq A⁻¹ w w)) 1 - ((fun y => y * asq (c * y)) ∘ fun t => t / √(1 - t ^ 2 * bq A⁻¹ w w)) 0) = … -/ simp [div_eq_mul_inv, mul_assoc]
lemma irtau {b : ℝ} (h : 0 < b) {x : Space} (z : x ≠ 0) : 2/sp/√b*∫ t in U01, pw (1-t^2)*g1 (t^2/(1-t^2)/b) x = ir x := by
  have z := norm_pos_iff.2 z
  --> z : 0 < ‖x‖
  have im : (fun t => t/√(1-t^2)) '' U01 = Ioi 0 := by
    ext y; refine ⟨fun ⟨t,m,e⟩ => e ▸ div_pos m.1 (sqrt_pos.2 (u01 m)), fun (p : 0 < y) => ?_⟩
    --> y : ℝ;  p : 0 < y  ⊢ y ∈ (fun t => t / √(1 - t ^ 2)) '' U01
    have m : y/√(1+y^2) ∈ U01 := ⟨by positivity, (div_lt_one (by positivity)).2 (lt_sqrt_of_sq_lt (by simp))⟩
    refine ⟨_, m, ?_⟩
    --> ⊢ (fun t => t / √(1 - t ^ 2)) (y / √(1 + y ^ 2)) = y
    dsimp only; /-> ⊢ y / √(1 + y ^ 2) / √(1 - (y / √(1 + y ^ 2)) ^ 2) = y -/ rw [← tan_arcsin, ← arctan_eq_arcsin, tan_arctan]
  have := integral_image_eq_integral_abs_deriv_smul (s := U01) (f := fun t => t/√(1-t^2)) (f' := fun t => pw (1-t^2)) measurableSet_Ioo
    (fun t m => by simpa using (dtau (a := 1) (t := t) (by simpa using u01 m)).hasDerivWithinAt)
    (StrictMonoOn.injOn fun s m t k l => by have := u01 k; have := m.1; have := k.1; exact div_lt_div₀ l (by gcongr) k.1.le (by positivity)) (fun y => rexp (-(‖x‖^2/(2*b))*y^2))
  --> this : ∫ (x_1 : ℝ) in (fun t => t / √(1 - t ^ 2)) '' U01, rexp (-(‖x‖ ^ 2 / (2 * b)) * x_1 ^ 2) = ∫ (x_1 : ℝ) in U01, |pw (1 - x_1 ^ 2)| • rexp (-(‖x‖ ^ 2 / (2 * b)) * (x_1 / √(1 - x_1 ^ 2)) ^ 2)
  rw [im, integral_gaussian_Ioi] at this
  --> this : √(π / (‖x‖ ^ 2 / (2 * b))) / 2 = …
  rw [setIntegral_congr_fun measurableSet_Ioo (g := fun t => |pw (1-t^2)| • rexp (-(‖x‖^2/(2*b))*(t/√(1-t^2))^2)), ← this]
  --> ⊢ 2 / sp / √b * (√(π / (‖x‖ ^ 2 / (2 * b))) / 2) = ir x
  · rw [show π/(‖x‖^2/(2*b)) = (sp/‖x‖)^2*b by rw [div_pow, sp_sq]; /-> ⊢ π / (‖x‖ ^ 2 / (2 * b)) = 2 * π / ‖x‖ ^ 2 * b -/ field_simp]
    --> ⊢ 2 / sp / √b * (√((sp / ‖x‖) ^ 2 * b) / 2) = ir x
    have := sp_pos
    --> this : 0 < sp
    rw [sqrt_mul (by positivity), sqrt_sq (by positivity), ir]; /-> ⊢ 2 / sp / √b * (sp / ‖x‖ * √b / 2) = ‖x‖⁻¹ -/ field_simp
  --> ⊢ EqOn (fun t => …) (fun t => |pw (1 - t ^ 2)| • rexp (-(‖x‖ ^ 2 / (2 * b)) * (t / √(1 - t ^ 2)) ^ 2)) (Ioo 0 1)
  · intro t m; simp only [abs_of_pos (pw_pos (u01 m)), div_pow, sq_sqrt (u01 m).le, g1, smul_eq_mul]; congr 2; /-> t : ℝ;  m : t ∈ Ioo 0 1  ⊢ -(t ^ 2 / (1 - t ^ 2) / b / 2) * ‖x‖ ^ 2 = -(‖x‖ ^ 2 / (2 * b)) * (t ^ 2 / (1 - t ^ 2)) -/ ring
lemma aelw {w : Fin n → ℝ} (z : w ≠ 0) : ∀ᵐ x, lw w x ≠ 0 := by
  obtain ⟨i,z⟩ := Function.ne_iff.1 z
  --> i : Fin n;  z : w i ≠ 0 i
  have := Measure.addHaar_submodule volume (LinearMap.ker (LinearMap.proj i ∘ₗ lin (.of fun _ => w))) fun e => by
    --> e : (LinearMap.proj i ∘ₗ lin (Matrix.of fun x => w)).ker = ⊤  ⊢ False
    have : lw w (Pi.single i (ev 0)) = 0 := Submodule.eq_top_iff'.1 e _
    simp [lw, Pi.single_apply, ev] at this; /-> this : w i = 0 -/ exact z this
  --> this : volume ↑(LinearMap.proj i ∘ₗ lin (Matrix.of fun x => w)).ker = 0
  exact measure_eq_zero_iff_ae_notMem.1 this
def vv (B : Mt n) (w : Fin n → ℝ) : Fin n → ℝ := (√(bq B w w))⁻¹ • B *ᵥ w
lemma vv_ok (h : B.PosDef) {w} (z : w ≠ 0) : (r1 B (-1) (vv B w)).PosSemidef := by
  have b := bq_pos h z
  --> b : 0 < bq B w w
  refine .of_dotProduct_mulVec_nonneg (h.1.add ((Matrix.posSemidef_vecMulVec_self_star (vv B w)).1.smul (.all _))) fun x => ?_
  --> x : Fin n → ℝ  ⊢ 0 ≤ star x ⬝ᵥ r1 B (-1) (vv B w) *ᵥ x
  show 0 ≤ bq _ x x
  --> ⊢ 0 ≤ bq (r1 B (-1) (vv B w)) x x
  rw [bq_r1, vv, dotProduct_smul, ← bq, smul_eq_mul, mul_pow, inv_pow, sq_sqrt b.le]
  --> ⊢ 0 ≤ bq B x x + -1 * ((bq B w w)⁻¹ * bq B x w ^ 2)
  have := h.posSemidef.dotProduct_mulVec_nonneg (x-(bq B x w/bq B w w) • w)
  --> this : 0 ≤ star (x - (bq B x w / bq B w w) • w) ⬝ᵥ B *ᵥ (x - (bq B x w / bq B w w) • w)
  simp only [star_trivial, Matrix.mulVec_sub, Matrix.mulVec_smul, dotProduct_sub, sub_dotProduct, dotProduct_smul, smul_dotProduct, ← bq.eq_1, bq_s h w x, smul_eq_mul] at this
  --> this : 0 ≤ bq B x x - bq B x w / bq B w w * bq B x w - bq B x w / bq B w w * (bq B x w - bq B x w / bq B w w * bq B w w)
  refine this.trans_eq ?_; field_simp; /-> ⊢ bq B x x * bq B w w - bq B x w ^ 2 - bq B x w ^ 2 * (1 - 1) = bq B x x * bq B w w + -bq B x w ^ 2 -/ ring
lemma coulF (h : B.PosDef) {w} (z : w ≠ 0) (W : Wt fun x => ir (lw w x)) (g : S (X n)) :
    HI (fun p => H g p*(G B p*(2/sp/√(bq B w w)*Dw (vv B w) p))) (Wf (fun x => ir (lw w x)) g (H (Gs B))) := by
  have b := bq_pos h z
  --> b : 0 < bq B w w
  have ii : B⁻¹⁻¹ = B := Matrix.nonsing_inv_nonsing_inv _ h.det_pos.ne'.isUnit
  let M (t : ℝ) := r1 B⁻¹ (t^2/(1-t^2)/bq B w w) w
  have pd (t) (m : t ∈ U01) : (M t).PosDef := r1_pd h.inv (by have := u01 m; positivity) w
  have e (t) (m : t ∈ U01) : 1+t^2/(1-t^2)/bq B w w*bq B w w = (1-t^2)⁻¹ := by have := u01 m; field_simp; /-> this : 0 < 1 - t ^ 2  ⊢ 1 - t ^ 2 + t ^ 2 = 1 -/ ring
  have dt (t) (m : t ∈ U01) : pw (1-t^2)*pw (M t).det = (pw B.det)⁻¹ := by
    have := pw_pos (u01 m)
    --> this : 0 < pw (1 - t ^ 2)
    rw [r1_det h.inv, pw_mul h.inv.det_pos.le, ii, e t m, Matrix.det_nonsing_inv, Ring.inverse_eq_inv, pw_inv, pw_inv]; /-> ⊢ pw (1 - t ^ 2) * ((pw (Matrix.det B))⁻¹ * (pw (1 - t ^ 2))⁻¹) = (pw (Matrix.det B))⁻¹ -/ field_simp
  have iv (t) (m : t ∈ U01) (p) : G (M t)⁻¹ p = G B p*g1 (-t^2) (lw (vv B w) p) := by
    have := u01 m
    --> this : 0 < 1 - t ^ 2
    rw [← G_r1, r1_inv h.inv (pd t m), ii, e t m]; simp only [r1, vv, Matrix.smul_vecMulVec, Matrix.vecMulVec_smul, smul_smul]; congr 3
    --> ⊢ -(t ^ 2 / (1 - t ^ 2) / bq B w w) / (1 - t ^ 2)⁻¹ = -t ^ 2 * ((√(bq B w w))⁻¹ * (√(bq B w w))⁻¹)
    field_simp; /-> ⊢ -(t ^ 2 * √(bq B w w) ^ 2) = -(t ^ 2 * bq B w w) -/ rw [sq_sqrt b.le]
  have i1 := (tonelli (s := U01) (F := fun t x => pw (1-t^2)*G (M t) x) measurableSet_Ioo (by simp only [M, G_r1, pw, g1]; fun_prop) (fun t m x => (mul_pos (pw_pos (u01 m)) (G_pos _ _)).le)
    (a := fun _ => sp^(3*n)*(pw B.det)⁻¹) (fun t m => ((hG (pd t m)).mul _).cg (fun _ => rfl) (by rw [Z, ← dt t m]; ring)) (integrable_const _)).bdd_mul (f := fun z => g z.2) (Continuous.aestronglyMeasurable (by fun_prop)) (.of_forall fun z => g.norm_le_seminorm ℝ _)
  --> i1 : Integrable (fun x => g x.2 * Function.uncurry (fun t x => pw (1 - t ^ 2) * G (M t) x) x) ((volume.restrict U01).prod volume)
  have a1 := HI.fub (F := fun t x => g x*(pw (1-t^2)*G (M t) x)) measurableSet_Ioo i1 fun t m => ((hI g (Gs (M t))).mul (pw (1-t^2))).cg (fun x => by rw [Gs_ap (pd t m)]; ring) rfl
  --> a1 : HI (fun x => ∫ (t : ℝ) in Ioo 0 1, g x * (pw (1 - t ^ 2) * G (M t) x)) (∫ (t : ℝ) in Ioo 0 1, pw (1 - t ^ 2) * (ip g) (Gs (M t)))
  have i2 := (((H g).integrable (μ := volume)).comp_snd (volume.restrict U01)).mul_bdd (c := 1) (g := fun z => G B z.2*g1 (-z.1^2) (lw (vv B w) z.2)) (Continuous.aestronglyMeasurable (by unfold g1; /-> ⊢ Continuous fun z => G B z.2 * rexp (-(-z.1 ^ 2 / 2) * ‖lw (vv B w) z.2‖ ^ 2) -/ fun_prop))
    ((Measure.quasiMeasurePreserving_fst.ae (ae_restrict_mem measurableSet_Ioo)).mono fun z m => by rw [← iv _ m, norm_of_nonneg (G_pos _ _).le]; /-> z : ℝ × X n;  m : z.1 ∈ Ioo 0 1  ⊢ G (M z.1)⁻¹ z.2 ≤ 1 -/ exact G_le (pd _ m).inv _)
  --> i2 : Integrable (fun x => (H g) x.2 * (G B x.2 * g1 (-x.1 ^ 2) (lw (vv B w) x.2))) ((volume.restrict U01).prod volume)
  have a2 := HI.fub (F := fun t x => H g x*(G B x*g1 (-t^2) (lw (vv B w) x))) measurableSet_Ioo i2 fun t m => (((hI (H g) (H (Gs (M t)))).mul (pw (1-t^2))).mul (pw B.det)).cg (fun x => by
    --> t : ℝ;  m : t ∈ Ioo 0 1;  x : X n
    --> ⊢ pw (Matrix.det B) * (pw (1 - t ^ 2) * ((H g) x * (H (Gs (M t))) x)) = (H g) x * (G B x * g1 (-t ^ 2) (lw (vv B w) x))
    rw [H_Gs (pd t m), iv t m]; have := dt t m; have p := pw_pos h.det_pos; grind) rfl
  --> a2 : HI (fun x => ∫ (t : ℝ) in Ioo 0 1, (H g) x * (G B x * g1 (-t ^ 2) (lw (vv B w) x))) (∫ (t : ℝ) in Ioo 0 1, pw (Matrix.det B) * (pw (1 - t ^ 2) * (ip (H g)) (H (Gs (M t)))))
  simp only [H_ip, integral_const_mul] at a2
  --> a2 : HI (fun x => (H g) x * (G B x * ∫ (a : ℝ) in Ioo 0 1, g1 (-a ^ 2) (lw (vv B w) x))) (pw (Matrix.det B) * ∫ (a : ℝ) in Ioo 0 1, pw (1 - a ^ 2) * (ip g) (Gs (M a)))
  refine (a2.mul (2/sp/√(bq B w w))).cg (fun x => by rw [Dw]; ring) ?_
  --> ⊢ 2 / sp / √(bq B w w) * (pw (Matrix.det B) * ∫ (a : ℝ) in Ioo 0 1, pw (1 - a ^ 2) * (ip g) (Gs (M a))) = ((Wf fun x => ir (lw w x)) g) (H (Gs B))
  refine (((a1.mul _).mul _).ae ?_).eq (hW W _ _) fun _ => rfl
  --> ⊢ ∀ᵐ (x : X n), 2 / sp / √(bq B w w) * (pw (Matrix.det B) * ∫ (t : ℝ) in Ioo 0 1, g x * (pw (1 - t ^ 2) * G (M t) x)) = ir (lw w x) * (g x * (H (Gs B)) x)
  filter_upwards [aelw z] with x nz
  --> x : X n;  nz : lw w x ≠ 0
  simp only [M, G_r1, mul_left_comm _ (G B⁻¹ x), integral_const_mul]
  --> ⊢ G B⁻¹ x * (2 / sp / √(bq B w w) * (pw (Matrix.det B) * (g x * ∫ (a : ℝ) in Ioo 0 1, pw (1 - a ^ 2) * g1 (a ^ 2 / (1 - a ^ 2) / bq B w w) (lw w x)))) = ir (lw w x) * (g x * (H (Gs B)) x)
  rw [← irtau b nz, H_Gs h]; /-> ⊢ … = (2 / sp / √(bq B w w) * ∫ (t : ℝ) in U01, pw (1 - t ^ 2) * g1 (t ^ 2 / (1 - t ^ 2) / bq B w w) (lw w x)) * (g x * (pw (Matrix.det B) * G B⁻¹ x)) -/ ring
end
end FileC
section FileD
open Euc (dot)
abbrev S2 := S (X 2)
abbrev S3 := S (X 3)
section
variable {A B E : Type} [NormedAddCommGroup A] [NormedSpace ℝ A] [NormedAddCommGroup B] [NormedSpace ℝ B] [NormedAddCommGroup E] [NormedSpace ℝ E]
lemma exsl {F : Type} [NormedAddCommGroup F] [NormedSpace ℝ F] (e : (A × B) ≃L[ℝ] E) (f : 𝓢(E,F)) (b : B) : ∃ g : 𝓢(A,F), ∀ a, g a = f (e (a,b)) :=
  ⟨SchwartzMap.compCLM ℝ (g := fun a : A => (a,b)) (by
    --> ⊢ Function.HasTemperateGrowth fun a => (a, b)
    simpa using (ContinuousLinearMap.inl ℝ A B).hasTemperateGrowth.fun_add (.const (0,b))) ⟨1,1,fun x => by simp; linarith [le_max_left ‖x‖ ‖b‖]⟩ (SchwartzMap.compCLMOfContinuousLinearEquiv ℝ e f), fun _ => rfl⟩
lemma cbd (f : S A) (L : E →L[ℝ] A) (k n : ℕ) : ∃ C, ∀ x, (1+‖L x‖)^k*‖iteratedFDeriv ℝ n (f ∘ L) x‖ ≤ C := …  -- left out, as it's much like another proof
lemma extn (e : E ≃L[ℝ] A × B) (f : S A) (g : S B) : ∃ h : S E, ∀ x, h x = f (e x).1*g (e x).2 := by
  have a := (f.smooth ⊤).comp (ContinuousLinearMap.fst ℝ A B).contDiff
  --> a : ContDiff ℝ (↑⊤) (⇑f ∘ ⇑(ContinuousLinearMap.fst ℝ A B))
  have b := (g.smooth ⊤).comp (ContinuousLinearMap.snd ℝ A B).contDiff
  --> b : ContDiff ℝ (↑⊤) (⇑g ∘ ⇑(ContinuousLinearMap.snd ℝ A B))
  refine ⟨pb e ⟨_, a.mul b, fun k n => ?_⟩, fun _ => rfl⟩
  --> k n : ℕ
  --> ⊢ ∃ C, ∀ (x : A × B), ‖x‖ ^ k * ‖iteratedFDeriv ℝ n (fun x => (⇑f ∘ ⇑(ContinuousLinearMap.fst ℝ A B)) x * (⇑g ∘ ⇑(ContinuousLinearMap.snd ℝ A B)) x) x‖ ≤ C
  choose C c using cbd f (.fst ℝ A B) k; choose D d using cbd g (.snd ℝ A B) k
  --> C : ℕ → ℝ
  --> c : ∀ (n : ℕ) (x : A × B), (1 + ‖(ContinuousLinearMap.fst ℝ A B) x‖) ^ k * ‖iteratedFDeriv ℝ n (⇑f ∘ ⇑(ContinuousLinearMap.fst ℝ A B)) x‖ ≤ C n
  --> D : ℕ → ℝ
  --> d : ∀ (n : ℕ) (x : A × B), (1 + ‖(ContinuousLinearMap.snd ℝ A B) x‖) ^ k * ‖iteratedFDeriv ℝ n (⇑g ∘ ⇑(ContinuousLinearMap.snd ℝ A B)) x‖ ≤ D n
  refine ⟨∑ i ∈ Finset.range (n+1), n.choose i*(C i*D (n-i)), fun x => ?_⟩
  --> x : A × B  ⊢ … ≤ ∑ i ∈ Finset.range (n + 1), ↑(n.choose i) * (C i * D (n - i))
  have : ‖x‖ ≤ (1+‖x.1‖)*(1+‖x.2‖) := by apply max_le <;> nlinarith [norm_nonneg x.1, norm_nonneg x.2]
  grw [norm_iteratedFDeriv_mul_le a b x (mod_cast le_top), this, Finset.mul_sum]
  --> ⊢ ∑ i ∈ Finset.range (n + 1), ((1 + ‖x.1‖) * (1 + ‖x.2‖)) ^ k * (↑(n.choose i) * ‖iteratedFDeriv ℝ i … x‖ * ‖iteratedFDeriv ℝ (n - i) … x‖) ≤ …
  refine Finset.sum_le_sum fun i _ => ?_
  --> i : ℕ;  x✝ : i ∈ Finset.range (n + 1)  ⊢ … ≤ ↑(n.choose i) * (C i * D (n - i))
  have := mul_le_mul (c i x) (d (n-i) x) (by positivity) (le_trans (by positivity) (c i x))
  --> this : (1 + ‖(ContinuousLinearMap.fst ℝ A B) x‖) ^ k * ‖iteratedFDeriv ℝ i (⇑f ∘ ⇑(ContinuousLinearMap.fst ℝ A B)) x‖ * ((1 + ‖(ContinuousLinearMap.snd ℝ A B) x‖) ^ k * ‖iteratedFDeriv ℝ (n - i) (⇑g ∘ ⇑(ContinuousLinearMap.snd ℝ A B)) x‖) ≤ C i * D (n - i)
  grw [← this, mul_pow]; apply le_of_eq; simp only [ContinuousLinearMap.coe_fst', ContinuousLinearMap.coe_snd']; /-> ⊢ (1 + ‖x.1‖) ^ k * (1 + ‖x.2‖) ^ k * (↑(n.choose i) * ‖iteratedFDeriv ℝ i (⇑f ∘ Prod.fst) x‖ * ‖iteratedFDeriv ℝ (n - i) (⇑g ∘ Prod.snd) x‖) = ↑(n.choose i) * ((1 + ‖x.1‖) ^ k * ‖iteratedFDeriv ℝ i (⇑f ∘ Prod.fst) x‖ * ((1 + ‖x.2‖) ^ k * ‖iteratedFDeriv ℝ (n - i) (⇑g ∘ Prod.snd) x‖)) -/ ring
def tens0 (e : E ≃L[ℝ] A × B) (f : S A) (g : S B) : S E := (extn e f g).choose
lemma tens0_ap (e : E ≃L[ℝ] A × B) (f g x) : tens0 e f g x = f (e x).1*g (e x).2 := (extn e f g).choose_spec x
def tens (e : E ≃L[ℝ] A × B) : S A →ₗ[ℝ] S B →ₗ[ℝ] S E := by
  refine .mk₂ ℝ (tens0 e) ?_ ?_ ?_ ?_ <;> intros <;> ext <;> simp [tens0_ap] <;> ring
end
def spl (i : Fin 3) : X 3 ≃L[ℝ] Space × X 2 := LinearEquiv.toContinuousLinearEquiv
  { (Fin.insertNthEquiv (fun _ => Space) i).symm with map_add' := fun _ _ => rfl, map_smul' := fun _ _ => rfl }
def ins (i : Fin 3) (y : Space) (z : X 2) : X 3 := i.insertNth y z
def rm (i : Fin 3) (x : X 3) : X 2 := fun j => x (i.succAbove j)
@[simp] lemma ins_s (i y z) : ins i y z i = y := by simp [ins]
@[simp] lemma ins_a (i : Fin 3) (y z j) : ins i y z (i.succAbove j) = z j := by simp [ins]
@[simp] lemma rm_ins (i y z) : rm i (ins i y z) = z := by ext1; /-> x✝ : Fin 2  ⊢ rm i (ins i y z) x✝ = z x✝ -/ simp [rm]
@[fun_prop] lemma ins_c (i) : Continuous fun z : Space × X 2 => ins i z.1 z.2 := (spl i).symm.continuous
lemma ins0 (y z) : ins 0 y z = ![y,z 0,z 1] := by ext1 j; /-> j : Fin 3  ⊢ ins 0 y z j = ![y, z 0, z 1] j -/ fin_cases j <;> rfl
lemma ins1 (y z) : ins 1 y z = ![z 0,y,z 1] := by ext1 j; /-> j : Fin 3  ⊢ ins 1 y z j = ![z 0, y, z 1] j -/ fin_cases j <;> rfl
lemma ins2 (y z) : ins 2 y z = ![z 0,z 1,y] := by ext1 j; /-> j : Fin 3  ⊢ ins 2 y z j = ![z 0, z 1, y] j -/ fin_cases j <;> rfl
lemma rm0 (x) : rm 0 x = ![x 1,x 2] := by ext1 j; /-> j : Fin 2  ⊢ rm 0 x j = ![x 1, x 2] j -/ fin_cases j <;> rfl
lemma rm1 (x) : rm 1 x = ![x 0,x 2] := by ext1 j; fin_cases j <;> rfl
lemma rm2 (x) : rm 2 x = ![x 0,x 1] := by ext1 j; fin_cases j <;> rfl
def tn (i : Fin 3) : S1 →ₗ[ℝ] S2 →ₗ[ℝ] S3 := tens (spl i)
@[simp] lemma tn_ap (i u c x) : tn i u c x = u (x i)*c (rm i x) := tens0_ap _ _ _ _
def t2 : S1 →ₗ[ℝ] S1 →ₗ[ℝ] S2 := tens (.finTwoArrow ℝ Space)
@[simp] lemma t2_ap (u v x) : t2 u v x = u (x 0)*v (x 1) := tens0_ap _ _ _ _
def sl0 (i : Fin 3) (z : X 2) (f : S3) : S1 := (exsl (spl i).symm f z).choose
lemma sl0_ap (i z f y) : sl0 i z f y = f (ins i y z) := (exsl (spl i).symm f z).choose_spec y
def sl (i : Fin 3) (z : X 2) : S3 →ₗ[ℝ] S1 := ⟨⟨sl0 i z, by intros; ext; simp [sl0_ap]⟩, by intros; ext; /-> m✝ : ℝ;  x✝¹ : S3;  x✝ : Space  ⊢ ({ toFun := sl0 i z, map_add' := ⋯ }.toFun (m✝ • x✝¹)) x✝ = ((RingHom.id ℝ) m✝ • { toFun := sl0 i z, map_add' := ⋯ }.toFun x✝¹) x✝ -/ simp [sl0_ap]⟩
@[simp] lemma sl_ap (i z f y) : sl i z f y = f (ins i y z) := sl0_ap _ _ _ _
@[simp] lemma sl_tn (i z u c) : sl i z (tn i u c) = c z • u := by ext; /-> x✝ : Space  ⊢ ((sl i z) (((tn i) u) c)) x✝ = (c z • u) x✝ -/ simp [mul_comm]
lemma fins {V : Type} [NormedAddCommGroup V] [NormedSpace ℝ V] (i) {F : X 3 → V} (h : Integrable F) :
    Integrable (fun z : Space × X 2 => F (ins i z.1 z.2)) (volume.prod volume) ∧ ∫ x, F x = ∫ z : Space × X 2, F (ins i z.1 z.2) ∂volume.prod volume :=
  have m := (volume_preserving_piFinSuccAbove (fun _ => Space) i).symm
  ⟨m.integrable_comp_of_integrable h, (m.integral_comp' F).symm⟩
lemma HI.ins {F : X 3 → ℝ} {a b} (h : HI F a) (i) (k : ∀ z, ∫ y, F (ins i y z) = b z) : HI b a := by
  obtain ⟨p,q⟩ := fins i h.1
  --> p : Integrable (fun z => F (Fe.ins i z.1 z.2)) (volume.prod volume)
  --> q : ∫ (x : X 3), F x = ∫ (z : Space × X 2), F (Fe.ins i z.1 z.2) ∂volume.prod volume
  rw [← funext k]; /-> ⊢ HI (fun x => ∫ (y : Space), F (Fe.ins i y x)) a -/ exact ⟨p.integral_prod_right, by rw [← h.2, q, integral_prod_symm _ p]⟩
lemma HI.ins' {F : X 3 → ℝ} {a b} (h : HI F a) (i) (k : ∀ y, ∫ z, F (Fe.ins i y z) = b y) : HI b a := by
  obtain ⟨p,q⟩ := fins i h.1
  --> p : Integrable (fun z => F (Fe.ins i z.1 z.2)) (volume.prod volume)
  --> q : ∫ (x : X 3), F x = ∫ (z : Space × X 2), F (Fe.ins i z.1 z.2) ∂volume.prod volume
  rw [← funext k]; /-> ⊢ HI (fun x => ∫ (z : X 2), F (Fe.ins i x z)) a -/ exact ⟨p.integral_prod_left, by rw [← h.2, q, integral_prod _ p]⟩
lemma int2 (u v : Space → ℝ) : ∫ x : X 2, u (x 0)*v (x 1) = (∫ x, u x)*∫ x, v x := by
  simpa using integral_fintype_prod_volume_eq_prod ![u,v]
lemma HI.p2 {u v : Space → ℝ} {a b} (h : HI u a) (k : HI v b) : HI (fun x : X 2 => u (x 0)*v (x 1)) (a*b) :=
  ⟨(volume_preserving_finTwoArrow Space).integrable_comp_of_integrable (h.1.mul_prod k.1), by rw [int2, h.2, k.2]⟩
lemma Wt.ev {w : Space → ℝ} (h : Wt w) {n} (i : Fin n) : Wt fun x : X n => w (x i) := by
  obtain ⟨k,h⟩ := h.big; obtain ⟨l,g⟩ := (Wt.const (E := Space) 1).big
  --> k : ℕ;  h : ∀ (l : ℕ), Integrable (fun x => w x / (1 + ‖x‖) ^ (k + l)) volume;  l : ℕ
  --> g : ∀ (l_1 : ℕ), Integrable (fun x => 1 / (1 + ‖x‖) ^ (l + l_1)) volume
  have := Integrable.fintype_prod (μ := fun _ : Fin n => volume) (f := fun j (y : Space) => (if j = i then w y else 1)/(1+‖y‖)^(k+l)) fun j => by
    --> j : Fin n  ⊢ Integrable (fun y => (if j = i then w y else 1) / (1 + ‖y‖) ^ (k + l)) volume
    split_ifs; exact h l; rw [add_comm k]; /-> h✝ : ¬j = i  ⊢ Integrable (fun y => 1 / (1 + ‖y‖) ^ (l + k)) volume -/ exact g k
  --> this : Integrable (fun x => ∏ i_1, (if i_1 = i then w (x i_1) else 1) / (1 + ‖x i_1‖) ^ (k + l)) (Measure.pi fun x => volume)
  refine ⟨(k+l)*n, (this.mul_bdd (c := 1) (g := fun x => ∏ j, (1+‖x j‖)^(k+l)/(1+‖x‖)^(k+l)) (Measurable.aestronglyMeasurable (by fun_prop)) (.of_forall fun x => ?_)).congr (.of_forall fun x => ?_)⟩
  --> x : Fin n → Space  ⊢ ‖∏ j, (1 + ‖x j‖) ^ (k + l) / (1 + ‖x‖) ^ (k + l)‖ ≤ 1
  · rw [norm_of_nonneg (by positivity)]; /-> ⊢ ∏ j, (1 + ‖x j‖) ^ (k + l) / (1 + ‖x‖) ^ (k + l) ≤ 1 -/ exact Finset.prod_le_one (by intros; positivity) fun j _ => div_le_one_of_le₀ (by grw [norm_le_pi_norm x j]) (by positivity)
  --> x : Fin n → Space
  --> ⊢ (fun x => (∏ i_1, (if i_1 = i then w (x i_1) else 1) / (1 + ‖x i_1‖) ^ (k + l)) * ∏ j, (1 + ‖x j‖) ^ (k + l) / (1 + ‖x‖) ^ (k + l)) x = (fun x => (fun x => w (x i)) x / (1 + ‖x‖) ^ ((k + l) * n)) x
  · simp [pow_mul]; /-> ⊢ (w (x i) / ∏ x_1, (1 + ‖x x_1‖) ^ (k + l)) * ((∏ x_1, (1 + ‖x x_1‖) ^ (k + l)) / ((1 + ‖x‖) ^ (k + l)) ^ n) = w (x i) / ((1 + ‖x‖) ^ (k + l)) ^ n -/ field_simp
lemma Wt.df {w : Space → ℝ} (h : Wt w) {n} {i j : Fin n} (z : j ≠ i) : Wt fun x : X n => w (x j-x i) := by
  obtain ⟨k,h⟩ := h.ev i
  --> k : ℕ;  h : Integrable (fun x => (fun x => w (x i)) x / (1 + ‖x‖) ^ k) volume
  let L : X n →ₗ[ℝ] X n := .pi fun l => if l = i then .proj j-.proj i else .proj l
  have v : Function.Involutive L := fun x => by ext1 l; /-> x : X n;  l : Fin n  ⊢ L (L x) l = x l -/ by_cases e : l = i <;> simp [L,e,z]
  let e := (LinearEquiv.ofInvolutive L v).toContinuousLinearEquiv
  have := (inv_mp e v).integrable_comp_of_integrable h
  --> this : Integrable ((fun x => (fun x => w (x i)) x / (1 + ‖x‖) ^ k) ∘ ⇑e) volume
  refine ⟨k, (this.mul_bdd (c := (1+‖e.toContinuousLinearMap‖)^k) (g := fun x => ((1+‖e x‖)/(1+‖x‖))^k) (Measurable.aestronglyMeasurable (by fun_prop)) (.of_forall fun x => ?_)).congr (.of_forall fun x => ?_)⟩
  --> x : X n  ⊢ ‖((1 + ‖e x‖) / (1 + ‖x‖)) ^ k‖ ≤ (1 + ‖↑e‖) ^ k
  · rw [norm_of_nonneg (by positivity)]; gcongr; rw [div_le_iff₀ (by positivity)]
    --> ⊢ 1 + ‖e x‖ ≤ (1 + ‖↑e‖) * (1 + ‖x‖)
    have : ‖e x‖ ≤ _ := e.toContinuousLinearMap.le_opNorm x
    --> this : ‖e x‖ ≤ ‖↑e‖ * ‖x‖
    linarith [norm_nonneg x, norm_nonneg e.toContinuousLinearMap]
  --> x : X n
  --> ⊢ (fun x => ((fun x => (fun x => w (x i)) x / (1 + ‖x‖) ^ k) ∘ ⇑e) x * ((1 + ‖e x‖) / (1 + ‖x‖)) ^ k) x = (fun x => (fun x => w (x j - x i)) x / (1 + ‖x‖) ^ k) x
  · have : e x i = x j-x i := by show L x i = _; /-> ⊢ L x i = x j - x i -/ simp [L]
    simp only [Function.comp, this, div_pow]; /-> ⊢ w (x j - x i) / (1 + ‖e x‖) ^ k * ((1 + ‖e x‖) ^ k / (1 + ‖x‖) ^ k) = w (x j - x i) / (1 + ‖x‖) ^ k -/ field_simp
def W2 (F : Space → ℝ) (x : X 2) := F (x 0-x 1)
def W3 (F : Space → ℝ) (i : Fin 3) (x : X 3) := W2 F (rm i x)
lemma Wt.w2 {F} (h : Wt F) : Wt (W2 F) := h.df (by decide)
lemma Wt.w3 {F} (h : Wt F) (i) : Wt (W3 F i) := h.df (by simp)
lemma W_sl {w} (h : Wt w) (i) (f g : S3) : HI (fun z => Wf w (sl i z f) (sl i z g)) (Wf (fun x => w (x i)) f g) :=
  (hW (h.ev i) f g).ins i (by simp [Wf_eq h])
lemma I_sl (i) (f g : S3) : HI (fun z => ip (sl i z f) (sl i z g)) (ip f g) := W_sl (.const 1) i f g
lemma W_tn {F} (h : Wt F) (i u v c d) : Wf (W3 F i) (tn i u c) (tn i v d) = ip u v*Wf (W2 F) c d :=
  ((hW (h.w3 i) _ _).ins i fun z => (((hI u v).mul (W2 F z*(c z*d z))).cg (by intro y; simp [W3]; ring) rfl).2).eq ((hW h.w2 c d).mul _) fun _ => mul_comm _ _
@[simp] lemma I_tn (i u v c d) : ip (tn i u c) (tn i v d) = ip u v*ip c d := W_tn (.const 1) i u v c d
@[simp] lemma I_t2 (u v a b) : ip (t2 u v) (t2 a b) = ip u a*ip v b := (hI _ _).eq ((hI u a).p2 (hI v b)) fun x => by simp; /-> ⊢ u (x 0) * v (x 1) * (a (x 0) * b (x 1)) = u (x 0) * a (x 0) * (v (x 1) * b (x 1)) -/ ring
lemma pft_c (i) (f : S3) : Continuous fun z : Space × X 2 => ft (cx (sl i z.2 f)) z.1 := by
  obtain ⟨k,h⟩ := Wt.const (E := Space) 1; obtain ⟨C,c⟩ := (sdec f).2 k
  --> k : ℕ;  h : Integrable (fun x => (fun x => 1) x / (1 + ‖x‖) ^ k) volume;  C : ℝ
  --> c : ∀ (x : X 3), (1 + ‖x‖) ^ k * |(fun x => f x) x| ≤ C
  simp only [ft_eq, fto, cx_ap, sl_ap]
  --> ⊢ Continuous fun z => ∫ (x : Space), Complex.exp (-Complex.I * ↑(dot z.1 x)) * ↑(f (ins i x z.2))
  refine continuous_of_dominated (fun z => Continuous.aestronglyMeasurable (by fun_prop)) (fun z => .of_forall fun y => ?_) (h.const_mul C) (.of_forall fun y => by fun_prop)
  --> z : Space × X 2;  y : Space
  --> ⊢ ‖Complex.exp (-Complex.I * ↑(dot z.1 y)) * ↑(f (ins i y z.2))‖ ≤ C * ((fun x => 1) y / (1 + ‖y‖) ^ k)
  have := norm_le_pi_norm (ins i y z.2) i; rw [ins_s] at this
  --> this : ‖y‖ ≤ ‖ins i y z.2‖
  rw [norm_mul, nex, mul_one_div, le_div_iff₀' (by positivity)]; grw [this]; /-> ⊢ (1 + ‖ins i y z.2‖) ^ k * (1 * ‖↑(f (ins i y z.2))‖) ≤ C -/ simpa using c _
lemma pft (i) (f : S3) (q) : ∃ u : 𝓢(X 2,ℂ), (∀ z, u z = ft (cx (sl i z f)) q) ∧ ∀ p, ft u p = ft (cx f) (ins i q p) := by
  obtain ⟨v,e⟩ := exsl ((ContinuousLinearEquiv.prodComm ℝ _ _).trans (spl i).symm) (ft (cx f)) q
  --> v : 𝓢(X 2, ℂ)
  --> e : ∀ (a : X 2), v a = (ft (cx f)) (((ContinuousLinearEquiv.prodComm ℝ (X 2) Space).trans (spl i).symm) (a, q))
  have k : fto dot (fun z => ft (cx (sl i z f)) q) = v := by
    ext p; obtain ⟨a,b⟩ := fins i (fti (cx f).integrable (ins i q p))
    --> p : X 2
    --> a : Integrable (fun z => Complex.exp (-Complex.I * ↑(dot (ins i q p) (ins i z.1 z.2))) * (cx f) (ins i z.1 z.2)) (volume.prod volume)
    --> b : ∫ (x : X 3), Complex.exp (-Complex.I * ↑(dot (ins i q p) x)) * (cx f) x = ∫ (z : Space × X 2), Complex.exp (-Complex.I * ↑(dot (ins i q p) (ins i z.1 z.2))) * (cx f) (ins i z.1 z.2) ∂volume.prod volume
    --> ⊢ fto dot (fun z => (ft (cx ((sl i z) f))) q) p = v p
    rw [show v p = ft (cx f) (ins i q p) from e p]
    --> ⊢ fto dot (fun z => (ft (cx ((sl i z) f))) q) p = (ft (cx f)) (ins i q p)
    simp only [ft_eq, fto]; rw [b, integral_prod_symm _ a]; congr 1; ext z; rw [← integral_const_mul]; congr 1; ext y
    --> z : X 2;  y : Space
    --> ⊢ Complex.exp (-Complex.I * ↑(dot p z)) * (Complex.exp (-Complex.I * ↑(dot q y)) * (cx ((sl i z) f)) y) = Complex.exp (-Complex.I * ↑(dot (ins i q p) (ins i (y, z).1 (y, z).2))) * (cx f) (ins i (y, z).1 (y, z).2)
    rw [dotX (ins _ _ _), Fin.sum_univ_succAbove _ i, ← mul_assoc, ← Complex.exp_add]; simp only [ins_s, ins_a, dotX, dot1, cx_ap, sl_ap]; congr 2; push_cast; /-> ⊢ -Complex.I * ∑ i, ↑⟪p i, z i⟫ + -Complex.I * ↑⟪q, y⟫ = -Complex.I * (↑⟪q, y⟫ + ∑ i, ↑⟪p i, z i⟫) -/ ring
  have := Euc.inv (fun z => ft (cx (sl i z f)) q) (by simpa only [Function.comp_def] using (pft_c i f).comp (Continuous.prodMk_right q)) (by
    --> ⊢ Integrable (fun z => (ft (cx ((sl i z) f))) q) volume
    simp only [ft_eq, fto, cx_ap, sl_ap]
    --> ⊢ Integrable (fun z => ∫ (x : Space), Complex.exp (-Complex.I * ↑(dot q x)) * ↑(f (ins i x z))) volume
    have j := (fins i (cx f).integrable).1
    --> j : Integrable (fun z => (cx f) (ins i z.1 z.2)) (volume.prod volume)
    simp only [cx_ap] at j
    --> j : Integrable (fun z => ↑(f (ins i z.1 z.2))) (volume.prod volume)
    have j := j.bdd_mul (c := 1) (f := fun z => Complex.exp (-Complex.I*dot q z.1)) (Continuous.aestronglyMeasurable (by fun_prop)) (.of_forall fun x => (nex _).le)
    --> j : Integrable (fun x => Complex.exp (-Complex.I * ↑(dot q x.1)) * ↑(f (ins i x.1 x.2))) (volume.prod volume)
    simpa only using j.integral_prod_right) (k ▸ v.integrable)
  --> this : ∀ (x : X 2), fto dot (fto dot fun z => (ft (cx ((sl i z) f))) q) (-x) = ↑(Euc.k (X 2) ^ 2) * (ft (cx ((sl i x) f))) q
  rw [k, ← ft_eq] at this
  --> this : ∀ (x : X 2), (ft v) (-x) = ↑(Euc.k (X 2) ^ 2) * (ft (cx ((sl i x) f))) q
  obtain ⟨u,h⟩ : ∃ u : 𝓢(X 2,ℂ), ∀ z, u z = ft (cx (sl i z f)) q := ⟨(Euc.k (X 2)^2)⁻¹ • SchwartzMap.compCLMOfContinuousLinearEquiv ℝ (.neg ℝ) (ft v), fun z => by simp [this, Euc.kp.ne']⟩
  exact ⟨u, h, fun p => by rw [ft_eq u, show ⇑u = _ from funext h, k]; /-> p : X 2  ⊢ v p = (ft (cx f)) (ins i q p) -/ exact e p⟩
structure Kin (t : Space → ℝ) : Prop where
  p : Pol t
  r : ∀ x y, ‖x‖ = ‖y‖ → t x = t y
lemma K_sl {t} (h : Kin t) (i) (f g : S3) : HI (fun z => Kf t (sl i z f) (sl i z g)) (Kf (fun x => t (x i)) f g) := by
  have q (f : S3) : HI (fun z => Kf t (sl i z f) (sl i z f)) (Kf (fun x => t (x i)) f f) := by
    have e (x) := h.r (-x) x (by simp)
    --> e : ∀ (x : Space), t (-x) = t x
    have s := sp_pos
    --> s : 0 < sp
    choose u a b using pft i f
    --> u : Space → 𝓢(X 2, ℂ);  a : ∀ (q : Space) (z : X 2), (u q) z = (ft (cx ((sl i z) f))) q
    --> b : ∀ (q : Space) (p : X 2), (ft (u q)) p = (ft (cx f)) (ins i q p)
    have A := (((Kf_ft (h.p.wt.ev i) (fun x => e _) f).ins' i fun _ => rfl).mul (1/sp^12)).cg (g := fun q => ∫ z, t q*‖ft (cx (sl i z f)) q‖^2) (fun q => by
      --> q : Space
      --> ⊢ 1 / sp ^ 12 * ∫ (z : X 2), t (ins i q z i) * ‖(ft (cx f)) (ins i q z)‖ ^ 2 = ∫ (z : X 2), t q * ‖(ft (cx ((sl i z) f))) q‖ ^ 2
      simp only [ins_s, ← b, ← a, integral_const_mul, planch, kX]; field_simp; ring) rfl
    --> A : HI (fun q => ∫ (z : X 2), t q * ‖(ft (cx ((sl i z) f))) q‖ ^ 2) (1 / sp ^ 12 * (Euc.k (X 3) ^ 2 * ((Kf fun x => t (x i)) f) f))
    have I : Integrable (Function.uncurry fun q z => t q*‖ft (cx (sl i z f)) q‖^2) (volume.prod volume) := by
      refine (integrable_prod_iff ((h.p.1.comp measurable_fst).mul ((pft_c i f).norm.pow 2).measurable).aestronglyMeasurable).2 ⟨.of_forall fun q => ?_, A.1.norm.congr (.of_forall fun q => ?_)⟩
      --> q : Space
      --> ⊢ Integrable (fun y => (t ∘ Prod.fst * (fun x => ‖(ft (cx ((sl i x.2) f))) x.1‖) ^ 2) (q, y)) volume
      · simpa [a] using (((u q).memLp 2).norm.integrable_sq).const_mul (t q)
      --> q : Space
      --> ⊢ (fun a => ‖∫ (z : X 2), t a * ‖(ft (cx ((sl i z) f))) a‖ ^ 2‖) q = (fun x => ∫ (y : X 2), ‖(t ∘ Prod.fst * (fun x => ‖(ft (cx ((sl i x.2) f))) x.1‖) ^ 2) (x, y)‖ ∂volume) q
      · simp [integral_const_mul]; left; /-> ⊢ 0 ≤ ∫ (a : X 2), ‖(ft (cx ((sl i a) f))) q‖ ^ 2 -/ positivity
    refine (HI.mul ⟨I.integral_prod_right, (integral_integral_swap I).symm.trans A.2⟩ (1/sp^6)).cg (fun z => ?_) (by rw [kX]; field_simp; /-> ⊢ (sp ^ (3 * 3)) ^ 2 * ((Kf fun x => t (x i)) f) f = sp ^ 18 * ((Kf fun x => t (x i)) f) f -/ ring)
    --> z : X 2
    --> ⊢ 1 / sp ^ 6 * ∫ (x : Space), Function.uncurry (fun q z => t q * ‖(ft (cx ((sl i z) f))) q‖ ^ 2) (x, z) = ((Kf t) ((sl i z) f)) ((sl i z) f)
    dsimp only [Function.uncurry]; rw [(Kf_ft h.p.wt e _).2, k1]; /-> ⊢ 1 / sp ^ 6 * ((sp ^ 3) ^ 2 * ((Kf t) ((sl i z) f)) ((sl i z) f)) = ((Kf t) ((sl i z) f)) ((sl i z) f) -/ field_simp
  refine (((q (f+g)).sub (q (f-g))).mul (1/4)).cg (fun z => ?_) ?_
  --> z : X 2
  --> ⊢ 1 / 4 * (((Kf t) ((sl i z) (f + g))) ((sl i z) (f + g)) - ((Kf t) ((sl i z) (f - g))) ((sl i z) (f - g))) = ((Kf t) ((sl i z) f)) ((sl i z) g)
  · simp [Kf_s t (sl i z g) (sl i z f)]; /-> ⊢ 4⁻¹ * (((Kf t) ((sl i z) f)) ((sl i z) f) + ((Kf t) ((sl i z) f)) ((sl i z) g) + (((Kf t) ((sl i z) f)) ((sl i z) g) + ((Kf t) ((sl i z) g)) ((sl i z) g)) - (((Kf t) ((sl i z) f)) ((sl i z) f) - ((Kf t) ((sl i z) f)) ((sl i z) g) - (((Kf t) ((sl i z) f)) ((sl i z) g) - ((Kf t) ((sl i z) g)) ((sl i z) g)))) = ((Kf t) ((sl i z) f)) ((sl i z) g) -/ ring
  --> ⊢ 1 / 4 * (((Kf fun x => t (x i)) (f + g)) (f + g) - ((Kf fun x => t (x i)) (f - g)) (f - g)) = ((Kf fun x => t (x i)) f) g
  · simp [Kf_s _ g f]; /-> ⊢ 4⁻¹ * (((Kf fun x => t (x i)) f) f + ((Kf fun x => t (x i)) f) g + (((Kf fun x => t (x i)) f) g + ((Kf fun x => t (x i)) g) g) - (((Kf fun x => t (x i)) f) f - ((Kf fun x => t (x i)) f) g - (((Kf fun x => t (x i)) f) g - ((Kf fun x => t (x i)) g) g))) = ((Kf fun x => t (x i)) f) g -/ ring
lemma exct (i) (φ : S1) (f : S3) : ∃ c : S2, ∀ z, c z = ip (sl i z f) φ := by
  obtain ⟨u,a,_⟩ := pft i (SchwartzMap.smulLeftCLM ℝ (fun x => φ (x i)) f) 0
  --> u : 𝓢(X 2, ℂ)
  --> a : ∀ (z : X 2), u z = (ft (cx ((sl i z) ((SchwartzMap.smulLeftCLM ℝ fun x => φ (x i)) f)))) 0
  --> right✝ : ∀ (p : X 2), (ft u) p = (ft (cx ((SchwartzMap.smulLeftCLM ℝ fun x => φ (x i)) f))) (ins i 0 p)
  have t : Function.HasTemperateGrowth fun x : X 3 => φ (x i) := φ.hasTemperateGrowth.comp (ContinuousLinearMap.proj (R := ℝ) (φ := fun _ => Space) i).hasTemperateGrowth
  refine ⟨u.postcompCLM Complex.reCLM, fun z => ?_⟩
  --> z : X 2  ⊢ ((SchwartzMap.postcompCLM Complex.reCLM) u) z = (ip ((sl i z) f)) φ
  show (u z).re = _
  --> ⊢ (u z).re = (ip ((sl i z) f)) φ
  simp [a, ft_eq, fto, dot1, SchwartzMap.smulLeftCLM_apply_apply t, ← (hI _ _).2, integral_complex_ofReal, mul_comm, -Complex.ofReal_mul]
def ct (i : Fin 3) (φ : S1) (f : S3) : S2 := (exct i φ f).choose
lemma ct_ap (i φ f z) : ct i φ f z = ip (sl i z f) φ := (exct i φ f).choose_spec z
lemma ct_sub (i φ f g) : ct i φ (f-g) = ct i φ f-ct i φ g := by ext; /-> x✝ : X 2  ⊢ (ct i φ (f - g)) x✝ = (ct i φ f - ct i φ g) x✝ -/ simp [ct_ap]
lemma ct_tn (i φ u c) : ct i φ (tn i u c) = ip u φ • c := by ext; /-> x✝ : X 2  ⊢ (ct i φ (((tn i) u) c)) x✝ = ((ip u) φ • c) x✝ -/ simp [ct_ap, mul_comm]
lemma ct_ip (i φ f c) : ip (ct i φ f) c = ip f (tn i φ c) := (hI _ _).eq (I_sl i _ _) (by simp [ct_ap, mul_comm])
def pr (u v w : S1) : S3 := tn 1 v (t2 u w)
lemma pr_ap (u v w x) : pr u v w x = u (x 0)*v (x 1)*w (x 2) := by simp [pr, rm1]; /-> ⊢ v (x 1) * (u (x 0) * w (x 2)) = u (x 0) * v (x 1) * w (x 2) -/ ring
lemma pr0 (u v w) : pr u v w = tn 0 u (t2 v w) := by ext; simp [pr_ap, rm0]; /-> x✝ : X 3  ⊢ u (x✝ 0) * v (x✝ 1) * w (x✝ 2) = u (x✝ 0) * (v (x✝ 1) * w (x✝ 2)) -/ ring
lemma pr2 (u v w) : pr u v w = tn 2 w (t2 u v) := by ext; simp [pr_ap, rm2]; /-> x✝ : X 3  ⊢ u (x✝ 0) * v (x✝ 1) * w (x✝ 2) = w (x✝ 2) * (u (x✝ 0) * v (x✝ 1)) -/ ring
def swe : X 3 ≃L[ℝ] X 3 := (LinearEquiv.funCongrLeft ℝ Space (Equiv.swap 0 1)).toContinuousLinearEquiv
lemma swe_ap (x) : swe x = ![x 1,x 0,x 2] := by ext1 j; /-> j : Fin 3  ⊢ swe x j = ![x 1, x 0, x 2] j -/ fin_cases j <;> rfl
lemma swi (x) : swe (swe x) = x := by ext1 j; /-> j : Fin 3  ⊢ swe (swe x) j = x j -/ fin_cases j <;> rfl
def sw : S3 →ₗ[ℝ] S3 := pb swe
lemma sw_ap (f x) : sw f x = f ![x 1,x 0,x 2] := by simp [sw, swe_ap]
@[simp] lemma sw_sw (f) : sw (sw f) = f := by ext; /-> x✝ : X 3  ⊢ (sw (sw f)) x✝ = f x✝ -/ simp [sw, swi]
@[simp] lemma sw_pr (u v w) : sw (pr u v w) = pr v u w := by ext; /-> x✝ : X 3  ⊢ (sw (pr u v w)) x✝ = (pr v u w) x✝ -/ simp [sw_ap, pr_ap, mul_comm]
@[simp] lemma ip_sw (f g) : ip (sw f) (sw g) = ip f g := ip_pb _ swi f g
lemma H_sw (f) : H (sw f) = sw (H f) := H_pb _ swi (fun x y => by simp [dotX, swe_ap, Fin.sum_univ_three]; ring) f
abbrev BF := S3 →ₗ[ℝ] S3 →ₗ[ℝ] ℝ
def Hi (t : Space → ℝ) (i : Fin 3) : BF := Kf (fun x => t (x i)) - (26:ℝ) • Wf (fun x => ir (x i))
lemma Hi_eq (t i f g) : Hi t i f g = Kf (fun x => t (x i)) f g - 26*Wf (fun x => ir (x i)) f g := rfl
lemma H_sl {t} (h : Kin t) (i f g) : HI (fun z => h1 t (sl i z f) (sl i z g)) (Hi t i f g) := (K_sl h i f g).sub ((W_sl irw i f g).mul 26)
lemma Hi_pb {t} (h : Kin t) (e : X 3 ≃L[ℝ] X 3) (v : ∀ x, e (e x) = x) (d : ∀ f, H (pb e f) = pb e (H f)) (i j) (n : ∀ x, ‖x i‖ = ‖e x j‖) (f g) :
    Hi t i (pb e f) (pb e g) = Hi t j f g := by
  simp only [Hi_eq, Kf_eq, d]
  --> ⊢ ((Wf fun x => t (x i)) ((pb e) (H f))) ((pb e) (H g)) - 26 * ((Wf fun x => ir (x i)) ((pb e) f)) ((pb e) g) = ((Wf fun x => t (x j)) (H f)) (H g) - 26 * ((Wf fun x => ir (x j)) f) g
  rw [Wf_pb e v (h.p.wt.ev i) (h.p.wt.ev j) fun x => h.r _ _ (n x), Wf_pb e v (irw.ev i) (irw.ev j) (by simp [ir,n])]
def s3 : Fin 3 → Fin 3 := ![1,0,2]
lemma Hi_sw {t} (h : Kin t) (i f g) : Hi t i (sw f) (sw g) = Hi t (s3 i) f g := Hi_pb h _ swi H_sw _ _ (fun x => by fin_cases i <;> rfl) f g
lemma ir_s (x y) : ir (x-y) = ir (y-x) := by simp [ir, norm_sub_rev]
def Ve (i : Fin 3) : BF := Wf (W3 ir i)
lemma Ve_sw (i f g) : Ve i (sw f) (sw g) = Ve (s3 i) f g := Wf_pb _ swi (irw.w3 _) (irw.w3 _) (fun x => by fin_cases i; rfl; rfl; exact ir_s _ _) f g
lemma Ve_pos (i f) : 0 ≤ Ve i f f := Wf_pos (irw.w3 i) (fun _ => ir_pos _) f
def Hs (t : Space → ℝ) : BF := Hi t 0+Hi t 1+Hi t 2
def Vs : BF := Ve 0+Ve 1+Ve 2
lemma anti {B : BF} (h : ∀ f g, B (sw f) (sw g) = B f g) {f} (a : sw f = -f) (g) : B f (sw g) = -B f g := by rw [← h, a]; /-> ⊢ (B (-f)) (sw (sw g)) = -(B f) g -/ simp
def oc (i : Fin 3) (φ : S1) (f : S3) := ip (ct i φ f) (ct i φ f)
lemma oc_sl (i φ f) : HI (fun z => ip (sl i z f) φ^2) (oc i φ f) := (hI _ _).cg (by simp [ct_ap, sq]) rfl
lemma sw_tn (u c) : sw (tn 0 u c) = tn 1 u c := by ext; /-> x✝ : X 3  ⊢ (sw (((tn 0) u) c)) x✝ = (((tn 1) u) c) x✝ -/ simp [sw_ap, rm0, rm1]
lemma ct01 {f} (h : sw f = -f) (a) : ct 1 a f = -ct 0 a f := by
  ext z; have : sl 1 z f = sl 0 z (sw f) := by ext; /-> z : X 2;  x✝ : Space  ⊢ ((sl 1 z) f) x✝ = ((sl 0 z) (sw f)) x✝ -/ simp [sw_ap, ins0, ins1]
  --> z : X 2  ⊢ (ct 1 a f) z = (-ct 0 a f) z
  simp [ct_ap, this, h]
lemma pauli {f} (h : sw f = -f) {a : S1} (n : ip a a = 1) : 2*oc 1 a f ≤ ip f f := by
  set c := ct 1 a f with hc
  have s : sw (tn 1 a (ct 1 a (tn 0 a c))) = tn 1 a (ct 1 a (tn 0 a c)) := by
    ext x; simp [sw_ap, ct_ap, ← (hI _ _).2, ins1, rm0, rm1, mul_assoc, integral_const_mul]; /-> x : X 3  ⊢ a (x 0) * (a (x 1) * ∫ (a_1 : Space), c ![a_1, x 2] * a a_1) = a (x 1) * (a (x 0) * ∫ (a_1 : Space), c ![a_1, x 2] * a a_1) -/ ring
  have z := anti ip_sw h (tn 1 a (ct 1 a (tn 0 a c)))
  --> z : (ip f) (sw (((tn 1) a) (ct 1 a (((tn 0) a) c)))) = -(ip f) (((tn 1) a) (ct 1 a (((tn 0) a) c)))
  rw [s, ← ct_ip, ← hc, ip_s, ct_ip] at z
  --> z : (ip (((tn 0) a) c)) (((tn 1) a) c) = -(ip (((tn 0) a) c)) (((tn 1) a) c)
  have p := ip_pos (f-tn 1 a c+tn 0 a c)
  --> p : 0 ≤ (ip (f - ((tn 1) a) c + ((tn 0) a) c)) (f - ((tn 1) a) c + ((tn 0) a) c)
  have u := anti ip_sw h (tn 0 a c); rw [sw_tn] at u
  --> u : (ip f) (((tn 1) a) c) = -(ip f) (((tn 0) a) c)
  have v := ct_ip 1 a f c
  --> v : (ip (ct 1 a f)) c = (ip f) (((tn 1) a) c)
  simp only [map_add, map_sub, LinearMap.add_apply, LinearMap.sub_apply, I_tn, n, ip_s _ f, ip_s (tn 1 a c) (tn 0 a c)] at p
  --> p : 0 ≤ (ip f) f - (ip f) (((tn 1) a) c) + (ip f) (((tn 0) a) c) - ((ip f) (((tn 1) a) c) - 1 * (ip c) c + (ip (((tn 0) a) c)) (((tn 1) a) c)) + ((ip f) (((tn 0) a) c) - (ip (((tn 0) a) c)) (((tn 1) a) c) + 1 * (ip c) c)
  unfold oc; /-> ⊢ 2 * (ip (ct 1 a f)) (ct 1 a f) ≤ (ip f) f -/ linarith
lemma core {f} (h : sw f = -f) {a : S1} (n : ip a a = 1) : ∃ w, (∀ φ, ip f (pr a φ a) = ip w φ) ∧ 2*oc 1 a f+oc 2 a f ≤ ip f f+2*ip w w := by
  obtain ⟨m,hm⟩ : ∃ m, m = tn 2 a (ct 2 a f) := ⟨_,rfl⟩
  obtain ⟨y,hy⟩ : ∃ y, a y ≠ 0 := by by_contra! z; /-> z : ∀ (y : Space), a y = 0  ⊢ False -/ simp [show a = 0 from SchwartzMap.ext z] at n
  obtain ⟨w,e⟩ : ∃ w, ct 0 a m = t2 w a := ⟨(a y^2)⁻¹ • sl 1 ![y,y] (tn 0 a (ct 0 a m)), by
    --> ⊢ ct 0 a m = (t2 ((a y ^ 2)⁻¹ • (sl 1 ![y, y]) (((tn 0) a) (ct 0 a m)))) a
    ext z; simp [ct_ap 0, hm, ← (hI _ _).2, ins1, ins0, rm0, rm2, mul_assoc, integral_const_mul]; /-> z : X 2  ⊢ a (z 1) * ∫ (a_1 : Space), (ct 2 a f) ![a_1, z 0] * a a_1 = (a y ^ 2)⁻¹ * (a y * (a y * ((∫ (a_1 : Space), (ct 2 a f) ![a_1, z 0] * a a_1) * a (z 1)))) -/ field_simp⟩
  have k (φ) : ip f (pr a φ a) = ip w φ := by
    have := ct_ip 0 a m (t2 φ a)
    --> this : (ip (ct 0 a m)) ((t2 φ) a) = (ip m) (((tn 0) a) ((t2 φ) a))
    rw [e, ← pr0, pr2, hm] at this; /-> this : (ip ((t2 w) a)) ((t2 φ) a) = (ip (((tn 2) a) (ct 2 a f))) (((tn 2) a) ((t2 a) φ)) -/ simpa [n, ct_ip, pr2] using this.symm
  have s : sw m = -m := by
    ext x; have : sl 2 ![x 1,x 0] f = sl 2 ![x 0,x 1] (sw f) := by ext; /-> x : X 3  ⊢ ((sl 2 ![x 1, x 0]) f) x✝ = ((sl 2 ![x 0, x 1]) (sw f)) x✝ -/ simp [sw_ap, ins2]
    --> x : X 3  ⊢ (sw m) x = (-m) x
    simp [sw_ap, hm, ct_ap, rm2, this, h]
  have p := pauli (f := f-m) (by simp [h,s]; abel) n
  --> p : 2 * oc 1 a (f - m) ≤ (ip (f - m)) (f - m)
  have u := ct_ip 0 a f (t2 w a); rw [← pr0, k] at u
  --> u : (ip (ct 0 a f)) ((t2 w) a) = (ip w) w
  have v : ip f m = oc 2 a f := by rw [hm, ← ct_ip]; /-> ⊢ (ip (ct 2 a f)) (ct 2 a f) = oc 2 a f -/ rfl
  have x : ip m m = oc 2 a f := by simp [hm,n,oc]
  refine ⟨w,k,?_⟩
  --> ⊢ 2 * oc 1 a f + oc 2 a f ≤ (ip f) f + 2 * (ip w) w
  simp [oc, ct_sub, ct01 h, ct01 s, e, n, ip_s m f, ip_s (t2 w a) (ct 0 a f)] at p v x ⊢; /-> v : (ip f) m = (ip (ct 2 a f)) (ct 2 a f);  x : (ip m) m = (ip (ct 2 a f)) (ct 2 a f);  p : 2 * (-(ip (ct 0 a f)) ((t2 w) a) + (ip (ct 0 a f)) (ct 0 a f) + (-(ip (ct 0 a f)) ((t2 w) a) + (ip w) w)) ≤ (ip f) f - (ip f) m - ((ip f) m - (ip m) m)  ⊢ 2 * (ip (ct 0 a f)) (ct 0 a f) + (ip (ct 2 a f)) (ct 2 a f) ≤ (ip f) f + 2 * (ip w) w -/ linarith
structure OB (t : Space → ℝ) (φ : Fin 5 → S1) (e : Fin 5 → ℝ) (ρ : ℝ) : Prop where
  k : Kin t
  o : ∀ i j, ip (φ i) (φ j) = if i = j then 1 else 0
  l : ∀ f, ρ*ip f f-∑ i, (ρ-e i)*ip f (φ i)^2 ≤ h1 t f f
  e0 : e 0 ≤ e 1
  e1 : ∀ i ≠ 0, e 1 ≤ e i
  e2 : e 1 ≤ ρ
lemma OB.bes {t φ e ρ} (O : OB t φ e ρ) (f : S1) : e 1*ip f f-(e 1-e 0)*ip f (φ 0)^2 ≤ ρ*ip f f-∑ i, (ρ-e i)*ip f (φ i)^2 := by
  have p := ip_pos (f-∑ i, ip f (φ i) • φ i)
  --> p : 0 ≤ (ip (f - ∑ i, (ip f) (φ i) • φ i)) (f - ∑ i, (ip f) (φ i) • φ i)
  simp [O.o, ip_s (φ _) f] at p
  --> p : ∑ x, (ip f) (φ x) * (ip f) (φ x) ≤ (ip f) f
  have q (i) (h : i ≠ 0) := mul_nonneg (sub_nonneg.2 (O.e1 i h)) (sq_nonneg (ip f (φ i)))
  --> q : ∀ (i : Fin 5), i ≠ 0 → 0 ≤ (e i - e 1) * (ip f) (φ i) ^ 2
  simp only [Fin.sum_univ_five] at *
  --> p : (ip f) (φ 0) * (ip f) (φ 0) + (ip f) (φ 1) * (ip f) (φ 1) + (ip f) (φ 2) * (ip f) (φ 2) + (ip f) (φ 3) * (ip f) (φ 3) + (ip f) (φ 4) * (ip f) (φ 4) ≤ (ip f) f
  --> ⊢ … ≤ ρ * (ip f) f - ((ρ - e 0) * (ip f) (φ 0) ^ 2 + (ρ - e 1) * (ip f) (φ 1) ^ 2 + (ρ - e 2) * (ip f) (φ 2) ^ 2 + (ρ - e 3) * (ip f) (φ 3) ^ 2 + (ρ - e 4) * (ip f) (φ 4) ^ 2)
  linarith [mul_le_mul_of_nonneg_left p (sub_nonneg.2 O.e2), q 2 (by decide), q 3 (by decide), q 4 (by decide)]
def J1 (a : S1) := Wf (W2 ir) (t2 a a) (t2 a a)
def J2 (a : S1) := Wf (W2 fun x => ir x^2) (t2 a a) (t2 a a)
lemma ip_pr (a b c u v w) : ip (pr a b c) (pr u v w) = ip b v*(ip a u*ip c w) := by simp [pr]
lemma Ve_pr (a b c u v w) : Ve 1 (pr a b c) (pr u v w) = ip b v*Wf (W2 ir) (t2 a c) (t2 u w) := W_tn irw _ _ _ _ _
lemma repel {f} (h : sw f = -f) {a w : S1} (n : ip a a = 1) (k : ip f (pr a w a) = ip w w) (o : ip w a = 0) (ν : ℝ) :
    0 ≤ 2*(J2 a-J1 a^2)*ip w w+4*ν*(Ve 1 f (pr a w a)-J1 a*ip w w)+ν^2*(ip f f-2*ip w w) := by
  have o' : ip a w = 0 := ip_s a w ▸ o
  obtain ⟨u,hu⟩ : ∃ u, u = pr a w a := ⟨_,rfl⟩
  obtain ⟨g,hg⟩ : ∃ g, g = ν • f-(ν+J1 a) • (u-sw u) := ⟨_,rfl⟩
  have W : Wt fun x => W3 ir 1 x*W3 ir 0 x := ((ir2w.w3 1).add (ir2w.w3 0)).le (by simp only [W3,W2,rm]; fun_prop) fun x => by
    --> x : X 3  ⊢ |W3 ir 1 x * W3 ir 0 x| ≤ W3 (fun x => ir x ^ 2) 1 x + W3 (fun x => ir x ^ 2) 0 x
    simp only [W3,W2]; generalize ir _ = p; generalize ir _ = q; rw [abs_le]; /-> p q : ℝ  ⊢ -(p ^ 2 + q ^ 2) ≤ p * q ∧ p * q ≤ p ^ 2 + q ^ 2 -/ constructor <;> nlinarith [sq_nonneg (p+q), sq_nonneg (p-q)]
  have c := ((hW W u (sw u)).ins' 2 (b := fun y => (∫ x, ir (x-y)*a x*w x*a y)*∫ x, ir (x-y)*a x*w x*a y) fun y => by
    --> y : Space
    --> ⊢ ∫ (z : X 2), W3 ir 1 (ins 2 y z) * W3 ir 0 (ins 2 y z) * (u (ins 2 y z) * (sw u) (ins 2 y z)) = (∫ (x : Space), ir (x - y) * a x * w x * a y) * ∫ (x : Space), ir (x - y) * a x * w x * a y
    rw [← int2]; congr 1; ext z; simp [hu, pr_ap, W3, W2, ins2, rm0, rm1]; ring).pos fun _ => mul_self_nonneg _
  --> c : 0 ≤ ((Wf fun x => W3 ir 1 x * W3 ir 0 x) u) (sw u)
  have A := (hW (ir2w.w3 1) u u).add ((hW (irw.w3 1) g u).mul 2)
  --> A : HI (fun x => W3 (fun x => ir x ^ 2) 1 x * (u x * u x) + 2 * (W3 ir 1 x * (g x * u x))) (((Wf (W3 (fun x => ir x ^ 2) 1)) u) u + 2 * ((Wf (W3 ir 1)) g) u)
  have s : sw g = -g := by simp [hg,h]; /-> ⊢ -(ν • f) - (ν + J1 a) • (sw u - u) = (ν + J1 a) • (u - sw u) - ν • f -/ module
  have p := (((A.add (A.inv swe swi)).add (hI g g)).sub ((hW W u (sw u)).mul 2)).pos fun x => by
    --> x : X 3
    --> ⊢ 0 ≤ W3 (fun x => ir x ^ 2) 1 x * (u x * u x) + 2 * (W3 ir 1 x * (g x * u x)) + (W3 (fun x => ir x ^ 2) 1 (swe x) * (u (swe x) * u (swe x)) + 2 * (W3 ir 1 (swe x) * (g (swe x) * u (swe x)))) + g x * g x - 2 * (W3 ir 1 x * W3 ir 0 x * (u x * (sw u) x))
    rw [show g (swe x) = -g x from DFunLike.congr_fun s x]
    --> ⊢ 0 ≤ … + (… + 2 * (W3 ir 1 (swe x) * (-g x * u (swe x)))) + g x * g x - …
    refine (sq_nonneg (W3 ir 1 x*u x-W3 ir 0 x*sw u x+g x)).trans_eq ?_
    --> ⊢ (W3 ir 1 x * u x - W3 ir 0 x * (sw u) x + g x) ^ 2 = …
    simp [W3, W2, rm0, rm1, sw_ap, swe_ap]; /-> ⊢ (ir (x 0 - x 2) * u x - ir (x 1 - x 2) * u ![x 1, x 0, x 2] + g x) ^ 2 = ir (x 0 - x 2) ^ 2 * (u x * u x) + 2 * (ir (x 0 - x 2) * (g x * u x)) + (ir (x 1 - x 2) ^ 2 * (u ![x 1, x 0, x 2] * u ![x 1, x 0, x 2]) + -(2 * (ir (x 1 - x 2) * (g x * u ![x 1, x 0, x 2])))) + g x * g x - 2 * (ir (x 0 - x 2) * ir (x 1 - x 2) * (u x * u ![x 1, x 0, x 2])) -/ ring
  --> p : 0 ≤ ((Wf (W3 (fun x => ir x ^ 2) 1)) u) u + 2 * ((Wf (W3 ir 1)) g) u + (((Wf (W3 (fun x => ir x ^ 2) 1)) u) u + 2 * ((Wf (W3 ir 1)) g) u) + (ip g) g - 2 * ((Wf fun x => W3 ir 1 x * W3 ir 0 x) u) (sw u)
  have j : Wf (W3 (fun x => ir x^2) 1) u u = ip w w*J2 a := hu ▸ W_tn ir2w _ _ _ _ _
  have k' := anti ip_sw h (pr a w a); rw [sw_pr, k] at k'
  --> k' : (ip f) (pr w a a) = -(ip w) w
  rw [j, ← Ve] at p; generalize Wf _ u (sw u) = r at c p
  --> r : ℝ;  c : 0 ≤ r
  --> p : 0 ≤ (ip w) w * J2 a + 2 * ((Ve 1) g) u + ((ip w) w * J2 a + 2 * ((Ve 1) g) u) + (ip g) g - 2 * r
  simp only [hg, hu, sw_pr, map_sub, map_smul, LinearMap.sub_apply, LinearMap.smul_apply, smul_eq_mul, ip_pr, Ve_pr, ip_s _ f, k, k', n, o, o', ← J1.eq_1] at p
  linarith
lemma three {t φ e ρ} (O : OB t φ e ρ) {κ ν v L : ℝ} (k0 : 0 ≤ κ) (n0 : 0 < ν) (hv : v*ν ≤ J1 (φ 0)*ν-(J2 (φ 0)-J1 (φ 0)^2))
    (hL : L ≤ e 0+2*e 1-κ*ν) {f} (h : sw f = -f) : ∃ w, (∀ u, ip f (pr (φ 0) u (φ 0)) = ip w u) ∧ ip w (φ 0) = 0 ∧
    L*ip f f+2*((2*e 0+ρ+κ*v-L)*ip w w-∑ i, (ρ-e i)*ip w (φ i)^2)+κ*(2*Ve 1 (f-pr (φ 0) w (φ 0)) (f-pr (φ 0) w (φ 0))+Ve 2 f f) ≤ Hs t f f+κ*Vs f f := by
  have n : ip (φ 0) (φ 0) = 1 := by simp [O.o]
  obtain ⟨w,k,N⟩ := core h n
  --> w : S Space;  k : ∀ (φ_1 : S1), (ip f) (pr (φ 0) φ_1 (φ 0)) = (ip w) φ_1
  --> N : 2 * oc 1 (φ 0) f + oc 2 (φ 0) f ≤ (ip f) f + 2 * (ip w) w
  have o : ip w (φ 0) = 0 := by have := anti ip_sw h (pr (φ 0) (φ 0) (φ 0)); rw [sw_pr, k] at this; /-> this : (ip w) (φ 0) = -(ip w) (φ 0) -/ linarith
  refine ⟨w,k,o,?_⟩
  --> ⊢ L * (ip f) f + 2 * ((2 * e 0 + ρ + κ * v - L) * (ip w) w - ∑ i, (ρ - e i) * (ip w) (φ i) ^ 2) + κ * (2 * ((Ve 1) (f - pr (φ 0) w (φ 0))) (f - pr (φ 0) w (φ 0)) + ((Ve 2) f) f) ≤ ((Hs t) f) f + κ * (Vs f) f
  have R := repel h n (k w) o ν
  --> R : 0 ≤ 2 * (J2 (φ 0) - J1 (φ 0) ^ 2) * (ip w) w + 4 * ν * (((Ve 1) f) (pr (φ 0) w (φ 0)) - J1 (φ 0) * (ip w) w) + ν ^ 2 * ((ip f) f - 2 * (ip w) w)
  have P := ip_pos (f-pr (φ 0) w (φ 0)+pr w (φ 0) (φ 0))
  --> P : 0 ≤ (ip (f - pr (φ 0) w (φ 0) + pr w (φ 0) (φ 0))) (f - pr (φ 0) w (φ 0) + pr w (φ 0) (φ 0))
  have k' := anti ip_sw h (pr (φ 0) w (φ 0)); rw [sw_pr, k] at k'
  --> k' : (ip f) (pr w (φ 0) (φ 0)) = -(ip w) w
  simp only [map_add, map_sub, LinearMap.add_apply, LinearMap.sub_apply, ip_s _ f, k, k', ip_pr, n, o] at P
  --> P : 0 ≤ (ip f) f - (ip w) w + -(ip w) w - ((ip w) w - (ip w) w * (1 * 1) + (ip (φ 0)) w * (0 * 1)) + (-(ip w) w - 0 * ((ip (φ 0)) w * 1) + 1 * ((ip w) w * 1))
  have I (i g) := ((I_sl i g g).mul ρ).sub (HI.fs fun j => (oc_sl i (φ j) g).mul (ρ-e j))
  --> I : ∀ (i : Fin 3) (g : S3), HI (fun x => ρ * (ip ((sl i x) g)) ((sl i x) g) - ∑ i_1, (ρ - e i_1) * (ip ((sl i x) g)) (φ i_1) ^ 2) (ρ * (ip g) g - ∑ i_1, (ρ - e i_1) * oc i (φ i_1) g)
  have A (i) := (I i f).le (H_sl O.k i f f) fun _ => O.l _
  --> A : ∀ (i : Fin 3), ρ * (ip f) f - ∑ i_1, (ρ - e i_1) * oc i (φ i_1) f ≤ ((Hi t i) f) f
  have B (i g) := (((I_sl i g g).mul (e 1)).sub ((oc_sl i (φ 0) g).mul (e 1-e 0))).le (I i g) fun _ => O.bes _
  --> B : ∀ (i : Fin 3) (g : S3), e 1 * (ip g) g - (e 1 - e 0) * oc i (φ 0) g ≤ ρ * (ip g) g - ∑ i_1, (ρ - e i_1) * oc i (φ i_1) g
  have C (u) : oc 1 u (f-pr (φ 0) w (φ 0)) = oc 1 u f-ip w u^2 := by
    have := (ct_ip 1 u f (t2 (φ 0) (φ 0))).trans (k u)
    --> this : (ip (ct 1 u f)) ((t2 (φ 0)) (φ 0)) = (ip w) u
    simp [oc, ct_sub, pr, ct_tn, n, ip_s (t2 _ _) (ct 1 u f), this]; /-> ⊢ (ip w) u * (ip w) u = (ip w) u ^ 2 -/ ring
  have B1 := B 1 (f-pr (φ 0) w (φ 0)); have A1 := A 1; have A2 := (B 2 f).trans (A 2)
  --> B1 : e 1 * (ip (f - pr (φ 0) w (φ 0))) (f - pr (φ 0) w (φ 0)) - (e 1 - e 0) * oc 1 (φ 0) (f - pr (φ 0) w (φ 0)) ≤ ρ * (ip (f - pr (φ 0) w (φ 0))) (f - pr (φ 0) w (φ 0)) - ∑ i, (ρ - e i) * oc 1 (φ i) (f - pr (φ 0) w (φ 0))
  --> A1 : ρ * (ip f) f - ∑ i, (ρ - e i) * oc 1 (φ i) f ≤ ((Hi t 1) f) f
  --> A2 : e 1 * (ip f) f - (e 1 - e 0) * oc 2 (φ 0) f ≤ ((Hi t 2) f) f
  have s1 : Hi t 0 f f = Hi t 1 f f := by simpa [h,s3] using Hi_sw O.k 0 f f
  have s2 : Ve 0 f f = Ve 1 f f := by simpa [h,s3] using Ve_sw 0 f f
  have s3 : Ve 1 (pr (φ 0) w (φ 0)) f = Ve 1 f _ := Wf_s _ _ _
  --> s3 : ((Ve 1) (pr (φ 0) w (φ 0))) f = ((Ve 1) f) (pr (φ 0) w (φ 0))
  have R' : 0 ≤ 4*Ve 1 f (pr (φ 0) w (φ 0))-2*(J1 (φ 0)+v)*ip w w+ν*(ip f f-2*ip w w) :=
    nonneg_of_mul_nonneg_right (by linarith [mul_le_mul_of_nonneg_right hv (ip_pos w)]) n0
  simp only [Hs, Vs, LinearMap.add_apply, C, map_sub, LinearMap.sub_apply, ip_s _ f, k, ip_pr, n, o, s1, s2, s3, Ve_pr, ← J1.eq_1, Fin.sum_univ_five] at A1 B1 ⊢
  --> A1 : ρ * (ip f) f - ((ρ - e 0) * oc 1 (φ 0) f + (ρ - e 1) * oc 1 (φ 1) f + (ρ - e 2) * oc 1 (φ 2) f + (ρ - e 3) * oc 1 (φ 3) f + (ρ - e 4) * oc 1 (φ 4) f) ≤ ((Hi t 1) f) f
  --> B1 : e 1 * ((ip f) f - (ip w) w - ((ip w) w - (ip w) w * (1 * 1))) - (e 1 - e 0) * (oc 1 (φ 0) f - 0 ^ 2) ≤ ρ * ((ip f) f - (ip w) w - ((ip w) w - (ip w) w * (1 * 1))) - ((ρ - e 0) * (oc 1 (φ 0) f - 0 ^ 2) + (ρ - e 1) * (oc 1 (φ 1) f - (ip w) (φ 1) ^ 2) + (ρ - e 2) * (oc 1 (φ 2) f - (ip w) (φ 2) ^ 2) + (ρ - e 3) * (oc 1 (φ 3) f - (ip w) (φ 3) ^ 2) + (ρ - e 4) * (oc 1 (φ 4) f - (ip w) (φ 4) ^ 2))
  --> ⊢ L * (ip f) f + 2 * (… - ((ρ - e 0) * 0 ^ 2 + (ρ - e 1) * (ip w) (φ 1) ^ 2 + (ρ - e 2) * (ip w) (φ 2) ^ 2 + (ρ - e 3) * (ip w) (φ 3) ^ 2 + (ρ - e 4) * (ip w) (φ 4) ^ 2)) + κ * (2 * (((Ve 1) f) f - ((Ve 1) f) (pr (φ 0) w (φ 0)) - (((Ve 1) f) (pr (φ 0) w (φ 0)) - (ip w) w * J1 (φ 0))) + ((Ve 2) f) f) ≤ ((Hi t 1) f) f + ((Hi t 1) f) f + ((Hi t 2) f) f + κ * (((Ve 1) f) f + ((Ve 1) f) f + ((Ve 2) f) f)
  linarith [mul_nonneg k0 R', mul_nonneg (sub_nonneg.2 hL) P, mul_le_mul_of_nonneg_left N (sub_nonneg.2 O.e0)]
lemma bazley (i) (f y : S3) {R c : ℝ} (p : 0 < R) (h : Wf (W3 (fun x => ‖x‖) i) y y ≤ R) (e : ip f y = c) : c^2/R ≤ Ve i f f := by
  have := (((hI f y).mul (2*(c/R))).sub ((hW (Pol.norm.wt.w3 i) y y).mul ((c/R)^2))).ale (hW (irw.w3 i) f f) (by
    --> ⊢ ∀ᵐ (x : X 3), 2 * (c / R) * (f x * y x) - (c / R) ^ 2 * (W3 (fun x => ‖x‖) i x * (y x * y x)) ≤ W3 ir i x * (f x * f x)
    have z : (Pi.single (i.succAbove 0) 1-Pi.single (i.succAbove 1) 1 : Fin 3 → ℝ) ≠ 0 := fun e => by simpa using congrFun e (i.succAbove 0)
    filter_upwards [aelw z] with x n
    --> x : X 3;  n : lw (Pi.single (i.succAbove 0) 1 - Pi.single (i.succAbove 1) 1) x ≠ 0
    have n : 0 < ‖rm i x 0-rm i x 1‖ := by simpa [lw, sub_smul, Pi.single_apply, rm] using n
    simp only [W3,W2,ir]; generalize ‖rm i x 0-rm i x 1‖ = r at *; generalize c/R = s
    --> r : ℝ;  n : 0 < r;  s : ℝ  ⊢ 2 * s * (f x * y x) - s ^ 2 * (r * (y x * y x)) ≤ r⁻¹ * (f x * f x)
    field_simp; /-> ⊢ s * y x * r * (2 * f x - s * y x * r) ≤ f x ^ 2 -/ linarith [sq_nonneg (f x-s*r*y x)])
  --> this : 2 * (c / R) * (ip f) y - (c / R) ^ 2 * ((Wf (W3 (fun x => ‖x‖) i)) y) y ≤ ((Wf (W3 ir i)) f) f
  refine le_trans ?_ this
  --> ⊢ c ^ 2 / R ≤ 2 * (c / R) * (ip f) y - (c / R) ^ 2 * ((Wf (W3 (fun x => ‖x‖) i)) y) y
  grw [h, e]; apply le_of_eq; field_simp; /-> ⊢ c ^ 2 = c ^ 2 * (2 - 1) -/ ring
def rf1 (k : Fin 3) : Space ≃ₗᵢ[ℝ] Space := LinearIsometryEquiv.piLpCongrRight 2 fun j => if j = k then .neg ℝ else .refl ℝ ℝ
lemma rf1_ap (k x j) : rf1 k x j = if j = k then -x j else x j := by simp [rf1]; split_ifs <;> rfl
lemma rf1i (k x) : rf1 k (rf1 k x) = x := by ext j; simp only [rf1_ap]; split_ifs <;> simp
def rfe (k : Fin 3) : X 3 ≃L[ℝ] X 3 := .piCongrRight fun _ => (rf1 k).toContinuousLinearEquiv
@[simp] lemma rfe_ap (k x i) : rfe k x i = rf1 k (x i) := rfl
lemma rfi (k x) : rfe k (rfe k x) = x := by ext1; /-> ⊢ (rfe k) ((rfe k) x) x✝ = x x✝ -/ simp [rf1i]
def rf (k : Fin 3) : S3 →ₗ[ℝ] S3 := pb (rfe k)
@[simp] lemma rf_rf (k f) : rf k (rf k f) = f := by ext; /-> x✝ : X 3  ⊢ ((rf k) ((rf k) f)) x✝ = f x✝ -/ simp [rf, rfi]
lemma rf_sw (k f) : sw (rf k f) = rf k (sw f) := rfl
lemma rf_c (j k f) : rf j (rf k f) = rf k (rf j f) := by
  ext x; simp only [rf, pb_ap]; congr 1; ext i l; simp only [rfe_ap, rf1_ap]; /-> x : X 3;  i l : Fin 3  ⊢ (if l = k then -if l = j then -(x i).ofLp l else (x i).ofLp l else if l = j then -(x i).ofLp l else (x i).ofLp l) = if l = j then -if l = k then -(x i).ofLp l else (x i).ofLp l else if l = k then -(x i).ofLp l else (x i).ofLp l -/ split_ifs <;> rfl
lemma ip_rf (k f g) : ip (rf k f) (rf k g) = ip f g := ip_pb _ (rfi k) f g
lemma H_rf (k f) : H (rf k f) = rf k (H f) := H_pb _ (rfi k) (by simp [dotX]) f
def Par (φ : Fin 5 → S1) := ∀ k i x, φ i (rf1 k x) = (if i = k.succ.succ then -1 else 1)*φ i x
lemma Par.z {φ} (P : Par φ) {k f} {s : ℝ} (h : rf k f = s • f) (i) (n : s*(if i = k.succ.succ then -1 else 1) ≠ 1) : ip f (pr (φ 0) (φ i) (φ 0)) = 0 := by
  have e : rf k (pr (φ 0) (φ i) (φ 0)) = (if i = k.succ.succ then -1 else 1 : ℝ) • pr (φ 0) (φ i) (φ 0) := by
    ext x; simp only [rf, pb_ap, SchwartzMap.smul_apply, pr_ap, rfe_ap, P k, if_neg (Fin.succ_ne_zero _).symm, smul_eq_mul]; /-> x : X 3  ⊢ 1 * (φ 0) (x 0) * ((if i = k.succ.succ then -1 else 1) * (φ i) (x 1)) * (1 * (φ 0) (x 2)) = (if i = k.succ.succ then -1 else 1) * ((φ 0) (x 0) * (φ i) (x 1) * (φ 0) (x 2)) -/ ring
  have := ip_rf k f (pr (φ 0) (φ i) (φ 0))
  --> this : (ip ((rf k) f)) ((rf k) (pr (φ 0) (φ i) (φ 0))) = (ip f) (pr (φ 0) (φ i) (φ 0))
  simp only [h, e, map_smul, LinearMap.smul_apply, smul_eq_mul] at this
  --> this : (if i = k.succ.succ then -1 else 1) * (s * (ip f) (pr (φ 0) (φ i) (φ 0))) = (ip f) (pr (φ 0) (φ i) (φ 0))
  exact (mul_eq_zero.1 (by linear_combination this)).resolve_left (sub_ne_zero.2 n)
lemma evenb {t φ e ρ} (O : OB t φ e ρ) (P : Par φ) {κ ν v L : ℝ} (k0 : 0 ≤ κ) (n0 : 0 < ν) (hv : v*ν ≤ J1 (φ 0)*ν-(J2 (φ 0)-J1 (φ 0)^2))
    (hL : L ≤ e 0+2*e 1-κ*ν) (l : L ≤ 2*e 0+ρ+κ*v) {f} (h : sw f = -f) (r : ∀ k, rf k f = f) (z : ip f (pr (φ 0) (φ 1) (φ 0)) = 0) : L*ip f f ≤ Hs t f f+κ*Vs f f := by
  obtain ⟨w,k,o,b⟩ := three O k0 n0 hv hL h
  --> w : S Space;  k : ∀ (u : S1), (ip f) (pr (φ 0) u (φ 0)) = (ip w) u;  o : (ip w) (φ 0) = 0
  --> b : L * (ip f) f + 2 * ((2 * e 0 + ρ + κ * v - L) * (ip w) w - ∑ i, (ρ - e i) * (ip w) (φ i) ^ 2) + κ * (2 * ((Ve 1) (f - pr (φ 0) w (φ 0))) (f - pr (φ 0) w (φ 0)) + ((Ve 2) f) f) ≤ ((Hs t) f) f + κ * (Vs f) f
  have q (j : Fin 3) := (k _).symm.trans (P.z (s := 1) (k := j) (by simp [r]) j.succ.succ (by norm_num))
  --> q : ∀ (j : Fin 3), (ip w) (φ j.succ.succ) = 0
  have q (i) : ip w (φ i) = 0 := by fin_cases i; /-> ⊢ (ip w) (φ ((fun i => i) ⟨0, ⋯⟩)) = 0 -/ exacts [o, (k _).symm.trans z, q 0, q 1, q 2]
  simp only [q, Fin.sum_univ_five] at b
  --> b : L * (ip f) f + 2 * (… - ((ρ - e 0) * 0 ^ 2 + (ρ - e 1) * 0 ^ 2 + (ρ - e 2) * 0 ^ 2 + (ρ - e 3) * 0 ^ 2 + (ρ - e 4) * 0 ^ 2)) + … ≤ ((Hs t) f) f + κ * (Vs f) f
  linarith [mul_nonneg (sub_nonneg.2 l) (ip_pos w), mul_nonneg k0 (Ve_pos 2 f), mul_nonneg k0 (Ve_pos 1 (f-pr (φ 0) w (φ 0)))]
lemma oddb {t φ e ρ} (O : OB t φ e ρ) (P : Par φ) {ν v L R Q : ℝ} (n0 : 0 < ν) (hv : v*ν ≤ J1 (φ 0)*ν-(J2 (φ 0)-J1 (φ 0)^2))
    (hL : L ≤ e 0+2*e 1-1*ν) (l : L ≤ 2*e 0+ρ+1*v) (j : Fin 3) (r0 : 0 < R) (q0 : 0 < Q)
    (hR : Wf (W2 fun x => ‖x‖) (t2 (φ j.succ.succ) (φ 0)) (t2 (φ j.succ.succ) (φ 0)) ≤ R)
    (hQ : Wf (W2 fun x => ‖x‖) (t2 (φ 0) (φ j.succ.succ)-t2 (φ j.succ.succ) (φ 0)) (t2 (φ 0) (φ j.succ.succ)-t2 (φ j.succ.succ) (φ 0)) ≤ Q)
    (m : L ≤ 2*e 0+e j.succ.succ+v+1/R+2/Q) {f} (h : sw f = -f) (r : rf j f = -f) : L*ip f f ≤ Hs t f f+Vs f f := by
  obtain ⟨w,k,o,b⟩ := three O zero_le_one n0 hv hL h
  --> w : S Space;  k : ∀ (u : S1), (ip f) (pr (φ 0) u (φ 0)) = (ip w) u;  o : (ip w) (φ 0) = 0
  --> b : L * (ip f) f + 2 * ((2 * e 0 + ρ + 1 * v - L) * (ip w) w - ∑ i, (ρ - e i) * (ip w) (φ i) ^ 2) + 1 * (2 * ((Ve 1) (f - pr (φ 0) w (φ 0))) (f - pr (φ 0) w (φ 0)) + ((Ve 2) f) f) ≤ ((Hs t) f) f + 1 * (Vs f) f
  rw [Finset.sum_eq_single j.succ.succ (fun i _ n => by rw [← k, P.z (s := -1) (k := j) (by simp [r]) i (by norm_num [n])]; simp) (by simp)] at b
  --> b : L * (ip f) f + 2 * (… - (ρ - e j.succ.succ) * (ip w) (φ j.succ.succ) ^ 2) + … ≤ ((Hs t) f) f + 1 * (Vs f) f
  have n (i) : ip (φ i) (φ i) = 1 := by simp [O.o]
  have c := ip_pos (w-ip w (φ j.succ.succ) • φ j.succ.succ); simp [n, ip_s (φ _) w] at c
  --> c : (ip w) (φ j.succ.succ) * (ip w) (φ j.succ.succ) ≤ (ip w) w
  generalize φ j.succ.succ = p at *
  --> p : S1;  hR : ((Wf (W2 fun x => ‖x‖)) ((t2 p) (φ 0))) ((t2 p) (φ 0)) ≤ R
  --> hQ : ((Wf (W2 fun x => ‖x‖)) ((t2 (φ 0)) p - (t2 p) (φ 0))) ((t2 (φ 0)) p - (t2 p) (φ 0)) ≤ Q
  --> b : L * (ip f) f + 2 * (… - (ρ - e j.succ.succ) * (ip w) p ^ 2) + … ≤ ((Hs t) f) f + 1 * (Vs f) f
  --> c : (ip w) p * (ip w) p ≤ (ip w) w
  have k' := anti ip_sw h (pr (φ 0) p (φ 0)); rw [sw_pr, k] at k'
  --> k' : (ip f) (pr p (φ 0) (φ 0)) = -(ip w) p
  have A := bazley 1 (f-pr (φ 0) w (φ 0)) (pr p (φ 0) (φ 0)) (c := -ip w p) r0 (by rwa [pr, W_tn Pol.norm.wt, n, one_mul]) (by simp [k', ip_pr, o])
  --> A : (-(ip w) p) ^ 2 / R ≤ ((Ve 1) (f - pr (φ 0) w (φ 0))) (f - pr (φ 0) w (φ 0))
  have B := bazley 2 f (tn 2 (φ 0) (t2 (φ 0) p-t2 p (φ 0))) (c := 2*ip w p) q0 (by rwa [W_tn Pol.norm.wt, n, one_mul]) (by simp [← pr2, k, k']; /-> ⊢ (ip w) p + (ip w) p = 2 * (ip w) p -/ ring)
  --> B : (2 * (ip w) p) ^ 2 / Q ≤ ((Ve 2) f) f
  linear_combination b+2*A+B+2*ip w p^2*m+2*mul_le_mul_of_nonneg_left c (sub_nonneg.2 l)
def qf (t : Space → ℝ) (E : ℝ) : BF := Hs t+Vs-E • ip
lemma qf_eq (t E f g) : qf t E f g = Hs t f g+Vs f g-E*ip f g := rfl
lemma Vs_s (f g) : Vs f g = Vs g f := by simp only [Vs, Ve, LinearMap.add_apply, Wf_s _ f g]
lemma qf_s (t E f g) : qf t E f g = qf t E g f := by simp only [qf_eq, Hs, LinearMap.add_apply, Hi_eq, Wf_s _ f g, Kf_s _ f g, ip_s f g, Vs_s f g]
lemma Vs_sw (f g) : Vs (sw f) (sw g) = Vs f g := by simp [Vs, Ve_sw, s3]; /-> ⊢ ((Ve 1) f) g + ((Ve 0) f) g = ((Ve 0) f) g + ((Ve 1) f) g -/ ring
lemma qf_sw {t} (h : Kin t) (E f g) : qf t E (sw f) (sw g) = qf t E f g := by simp [qf_eq, Vs_sw, Hs, Hi_sw h, s3]; /-> ⊢ ((Hi t 1) f) g + ((Hi t 0) f) g = ((Hi t 0) f) g + ((Hi t 1) f) g -/ ring
lemma qf_rf {t} (h : Kin t) (E k f g) : qf t E (rf k f) (rf k g) = qf t E f g := by
  have a (i) : Hi t i (rf k f) (rf k g) = Hi t i f g := Hi_pb h _ (rfi k) (H_rf k) _ _ (by simp) f g
  have b (i) : Ve i (rf k f) (rf k g) = Ve i f g := Wf_pb _ (rfi k) (irw.w3 i) (irw.w3 i) (by simp [W3, W2, rm, ir, ← map_sub]) f g
  simp [qf_eq, Hs, Vs, a, b, ip_rf]
lemma sectors {t E} (h : Kin t) (o : ∀ k f, sw f = -f → rf k f = -f → 0 ≤ qf t E f f) (e : ∀ f, sw f = -f → (∀ k, rf k f = f) → 0 ≤ qf t E f f) (f) (a : sw f = -f) : 0 ≤ qf t E f f := by
  have s (k f) (a : sw f = -f) (p : sw (f+rf k f) = -(f+rf k f) → 0 ≤ qf t E (f+rf k f) (f+rf k f)) : 0 ≤ qf t E f f := by
    have p := p (by simp [rf_sw, a]; /-> ⊢ -f + -(rf k) f = -(rf k) f + -f -/ abel)
    --> p : 0 ≤ ((qf t E) (f + (rf k) f)) (f + (rf k) f)
    have q := o k (f-rf k f) (by simp [rf_sw, a]; abel) (by simp)
    --> q : 0 ≤ ((qf t E) (f - (rf k) f)) (f - (rf k) f)
    simp only [map_add, map_sub, LinearMap.add_apply, LinearMap.sub_apply, qf_rf h] at p q; /-> p : 0 ≤ ((qf t E) f) f + ((qf t E) ((rf k) f)) f + (((qf t E) f) ((rf k) f) + ((qf t E) f) f);  q : 0 ≤ ((qf t E) f) f - ((qf t E) ((rf k) f)) f - (((qf t E) f) ((rf k) f) - ((qf t E) f) f) -/ linarith
  refine s 0 f a fun a => s 1 _ a fun a => s 2 _ a fun a => e _ a fun k => ?_
  --> a✝¹ : sw (f + (rf 0) f) = -(f + (rf 0) f)
  --> a✝ : sw (f + (rf 0) f + (rf 1) (f + (rf 0) f)) = -(f + (rf 0) f + (rf 1) (f + (rf 0) f))
  --> a : sw (f + (rf 0) f + (rf 1) (f + (rf 0) f) + (rf 2) (f + (rf 0) f + (rf 1) (f + (rf 0) f))) = -(f + (rf 0) f + (rf 1) (f + (rf 0) f) + (rf 2) (f + (rf 0) f + (rf 1) (f + (rf 0) f)))
  --> k : Fin 3
  --> ⊢ (rf k) (f + (rf 0) f + (rf 1) (f + (rf 0) f) + (rf 2) (f + (rf 0) f + (rf 1) (f + (rf 0) f))) = f + (rf 0) f + (rf 1) (f + (rf 0) f) + (rf 2) (f + (rf 0) f + (rf 1) (f + (rf 0) f))
  fin_cases k <;> simp [rf_c 0 1, rf_c 0 2, rf_c 1 2] <;> abel
lemma temple {t E μ r} {ψ y : S3} (a : sw ψ = -ψ) (b : ∀ k, rf k ψ = ψ) (u : qf t E ψ ψ < μ*ip ψ ψ) (l : r ≤ qf t E ψ ψ)
    (c : ∀ g, sw g = -g → (∀ k, rf k g = g) → ip g y = 0 → μ*ip g g ≤ qf t E g g ∧ 0 ≤ qf t E g g ∧ -2*qf t E g ψ ≤ qf t E g g+r)
    (f) (p : sw f = -f) (q : ∀ k, rf k f = f) : 0 ≤ qf t E f f := by
  have n : ip ψ y ≠ 0 := fun z => u.not_ge (c ψ a b z).1
  by_cases z : ip f y = 0; /-> z : (ip f) y = 0 -/ exact (c f p q z).2.1
  --> z : ¬(ip f) y = 0
  have := (c ((ip ψ y/ip f y) • f-ψ) (by simp [p,a]; abel) (by simp [q,b]) (by simp [z])).2.2
  --> this : -2 * ((qf t E) (((ip ψ) y / (ip f) y) • f - ψ)) ψ ≤ ((qf t E) (((ip ψ) y / (ip f) y) • f - ψ)) (((ip ψ) y / (ip f) y) • f - ψ) + r
  simp only [map_sub, map_smul, LinearMap.sub_apply, LinearMap.smul_apply, smul_eq_mul, qf_s t E ψ f] at this
  --> this : -2 * ((ip ψ) y / (ip f) y * ((qf t E) f) ψ - ((qf t E) ψ) ψ) ≤ (ip ψ) y / (ip f) y * ((ip ψ) y / (ip f) y * ((qf t E) f) f - ((qf t E) f) ψ) - ((ip ψ) y / (ip f) y * ((qf t E) f) ψ - ((qf t E) ψ) ψ) + r
  exact nonneg_of_mul_nonneg_right (a := (ip ψ y/ip f y)^2) (by linarith) (by positivity)
end FileD
section FileE
open Euc (dot)
def cl : ℝ := 137.036
def om (x : ℝ) := cl*√(cl*cl+x)
def T (p : Space) := om (‖p‖^2)-cl*cl
lemma om_sq {x} (h : 0 ≤ x) : om x^2 = cl*cl*(cl*cl+x) := by rw [om, mul_pow, sq_sqrt (by unfold cl; positivity)]; /-> ⊢ cl ^ 2 * (cl * cl + x) = cl * cl * (cl * cl + x) -/ ring
lemma om_pos (x) : 0 ≤ om x := by unfold om cl; /-> ⊢ 0 ≤ 137.036 * √(137.036 * 137.036 + x) -/ positivity
lemma T_bd (p) : 0 ≤ T p ∧ T p ≤ ‖p‖^2 := by
  have a := om_sq (sq_nonneg ‖p‖); have b := om_pos (‖p‖^2); have c := sq_nonneg ‖p‖
  --> a : om (‖p‖ ^ 2) ^ 2 = cl * cl * (cl * cl + ‖p‖ ^ 2);  b : 0 ≤ om (‖p‖ ^ 2);  c : 0 ≤ ‖p‖ ^ 2
  unfold T cl at *; generalize ‖p‖^2 = x at *
  --> x : ℝ;  a : om x ^ 2 = 137.036 * 137.036 * (137.036 * 137.036 + x);  b : 0 ≤ om x;  c : 0 ≤ x
  --> ⊢ 0 ≤ om x - 137.036 * 137.036 ∧ om x - 137.036 * 137.036 ≤ x
  constructor <;> nlinarith
lemma kT : Kin T := ⟨(Pol.norm.pow 2).le (by unfold T om; fun_prop) fun p => (abs_of_nonneg (T_bd p).1).trans_le (T_bd p).2, fun x y e => by simp [T,e]⟩
def En (ψ : X 3 → ℝ) : ℝ := mean (molecule 3 2 nuclei).potential ψ + ∫ p : X 3,
    (∑ i, (√(cl ^ 2 * ‖p i‖ ^ 2 + 1 ^ 2 * cl ^ 4) - 1 * cl ^ 2)) * densityOfMomenta ψ p
lemma hVs (f g : S3) : HI (fun x => (ir (x 1-x 2)+ir (x 0-x 2)+ir (x 0-x 1))*(f x*g x)) (Vs f g) :=
  (((hW (irw.w3 0) f g).add (hW (irw.w3 1) f g)).add (hW (irw.w3 2) f g)).cg (fun x => by simp [W3,W2,rm0,rm1,rm2]; ring) rfl
lemma Hs_eq (t f g) : Hs t f g = ∑ i, Kf (fun x => t (x i)) f g-26*∑ i, Wf (fun x => ir (x i)) f g := by simp [Hs, Hi_eq, Fin.sum_univ_three]; /-> ⊢ ((Kf fun x => t (x 0)) f) g - 26 * ((Wf fun x => ir (x 0)) f) g + (((Kf fun x => t (x 1)) f) g - 26 * ((Wf fun x => ir (x 1)) f) g) + (((Kf fun x => t (x 2)) f) g - 26 * ((Wf fun x => ir (x 2)) f) g) = ((Kf fun x => t (x 0)) f) g + ((Kf fun x => t (x 1)) f) g + ((Kf fun x => t (x 2)) f) g - 26 * (((Wf fun x => ir (x 0)) f) g + ((Wf fun x => ir (x 1)) f) g + ((Wf fun x => ir (x 2)) f) g) -/ ring
lemma En_eq (f : S3) (E) : En f = qf T E f f+E*ip f f := by
  have a := ((hVs f f).sub ((HI.fs fun i => hW (irw.ev i) f f).mul 26)).2
  --> a : ∫ (x : X 3), (fun x => (ir (x 1 - x 2) + ir (x 0 - x 2) + ir (x 0 - x 1)) * (f x * f x) - 26 * ∑ i, ir (x i) * (f x * f x)) x = (Vs f) f - 26 * ∑ i, ((Wf fun x => ir (x i)) f) f
  have b := ((HI.fs fun i => Kf_ft (kT.p.wt.ev i) (fun x => kT.r _ _ (by simp)) f).mul (Euc.k (X 3)^2)⁻¹).2
  --> b : ∫ (x : X 3), (fun x => (Euc.k (X 3) ^ 2)⁻¹ * ∑ i, T (x i) * ‖(ft (cx f)) x‖ ^ 2) x = (Euc.k (X 3) ^ 2)⁻¹ * ∑ i, Euc.k (X 3) ^ 2 * ((Kf fun x => T (x i)) f) f
  rw [← Finset.mul_sum, inv_mul_cancel_left₀ (pow_pos Euc.kp 2).ne'] at b
  --> b : … = ∑ i, ((Kf fun x => T (x i)) f) f
  refine Eq.trans ?_ ((congrArg₂ (·+·) a b).trans (by rw [qf_eq, Hs_eq]; /-> ⊢ (Vs f) f - 26 * ∑ i, ((Wf fun x => ir (x i)) f) f + ∑ i, ((Kf fun x => T (x i)) f) f = ∑ i, ((Kf fun x => T (x i)) f) f - 26 * ∑ i, ((Wf fun x => ir (x i)) f) f + (Vs f) f - E * (ip f) f + E * (ip f) f -/ ring))
  --> ⊢ En ⇑f = (∫ (x : X 3), (fun x => (ir (x 1 - x 2) + ir (x 0 - x 2) + ir (x 0 - x 1)) * (f x * f x) - 26 * ∑ i, ir (x i) * (f x * f x)) x) + ∫ (x : X 3), (fun x => (Euc.k (X 3) ^ 2)⁻¹ * ∑ i, T (x i) * ‖(ft (cx f)) x‖ ^ 2) x
  unfold En mean; congr 2 <;> ext x
  --> x : Fin 3 → Space  ⊢ (molecule 3 2 nuclei).potential x * f x ^ 2 = …
  · have z : (!₂[0,0,0] : Space) = 0 := by ext i; /-> i : Fin 3  ⊢ !₂[0, 0, 0].ofLp i = WithLp.ofLp 0 i -/ fin_cases i <;> rfl
    simp [molecule, coulomb, nuclei, nuclearRepulsion, z, Fin.sum_univ_three, show Finset.Iio (0:Fin 3) = ∅ from rfl, show Finset.Iio (1:Fin 3) = {0} from rfl, show Finset.Iio (2:Fin 3) = {0,1} from rfl, ir, norm_sub_rev]; /-> ⊢ (‖x 0 - x 1‖⁻¹ + (‖x 0 - x 2‖⁻¹ + ‖x 1 - x 2‖⁻¹) - (26 / ‖x 0‖ + 26 / ‖x 1‖ + 26 / ‖x 2‖)) * f x ^ 2 = (‖x 1 - x 2‖⁻¹ + ‖x 0 - x 2‖⁻¹ + ‖x 0 - x 1‖⁻¹) * (f x * f x) - 26 * (‖x 0‖⁻¹ * (f x * f x) + ‖x 1‖⁻¹ * (f x * f x) + ‖x 2‖⁻¹ * (f x * f x)) -/ ring
  --> x : X 3  ⊢ (∑ i, (√(cl ^ 2 * ‖x i‖ ^ 2 + 1 ^ 2 * cl ^ 4) - 1 * cl ^ 2)) * densityOfMomenta (⇑f) x = …
  · have e (p : Space) : √(cl^2*‖p‖^2+1^2*cl^4)-1*cl^2 = T p := by
      rw [T, ← sqrt_sq (om_pos _), om_sq (sq_nonneg _)]; /-> ⊢ √(cl ^ 2 * ‖p‖ ^ 2 + 1 ^ 2 * cl ^ 4) - 1 * cl ^ 2 = √(cl * cl * (cl * cl + ‖p‖ ^ 2)) - cl * cl -/ ring_nf
    have d : densityOfMomenta f x = ‖ft (cx f) x‖^2/(sp^2)^9 := by rw [ft_eq, sp_sq]; /-> ⊢ densityOfMomenta (⇑f) x = ‖fto dot (⇑(cx f)) x‖ ^ 2 / (2 * π) ^ 9 -/ rfl
    simp only [e, d, kX, Fin.sum_univ_three]; /-> ⊢ (T (x 0) + T (x 1) + T (x 2)) * (‖(ft (cx f)) x‖ ^ 2 / (sp ^ 2) ^ 9) = ((sp ^ (3 * 3)) ^ 2)⁻¹ * (T (x 0) * ‖(ft (cx f)) x‖ ^ 2 + T (x 1) * ‖(ft (cx f)) x‖ ^ 2 + T (x 2) * ‖(ft (cx f)) x‖ ^ 2) -/ ring
lemma ctsI {u F : X 3 → ℝ} (c : Continuous u) {C} (b : ∀ x, ‖u x‖ ≤ C) (i : Integrable F) :
    ∃ I : ℝ → ℝ, Continuous I ∧ ∀ s, HI (fun x => u (s • x)*F x) (I s) := by
  have j (s : ℝ) : Integrable fun x => u (s • x)*F x := i.bdd_mul (Continuous.aestronglyMeasurable (by fun_prop)) (.of_forall fun _ => b _)
  exact ⟨_, continuous_of_dominated (fun s => (j s).1) (fun s => .of_forall fun x => by grw [norm_mul, b]) (i.norm.const_mul C) (.of_forall fun x => by fun_prop), fun s => ⟨j s,rfl⟩⟩
def p3 (i k : Fin 3) (f : S3) : S3 := LineDeriv.lineDerivOpCLM ℝ S3 (ins i (ev k) 0) f
lemma p3d (i k) (f : S3) (x) : HasDerivAt (fun t : ℝ => f (x+t • ins i (ev k) 0)) (p3 i k f x) 0 := f.differentiableAt.hasFDerivAt.hasLineDerivAt _
lemma K_le (i) (f : S3) : Kf (fun x => T (x i)) f f ≤ ∑ k, ip (p3 i k f) (p3 i k f) := (K_sl kT i f f).le (HI.fs fun k => I_sl i _ _) fun z => by
  --> ⊢ ((Kf T) ((sl i z) f)) ((sl i z) f) ≤ ∑ i_1, (ip ((sl i z) (p3 i i_1 f))) ((sl i z) (p3 i i_1 f))
  have e (k) : sl i z (p3 i k f) = pd k (sl i z f) := by
    ext y; rw [sl_ap]; refine (p3d i k f _).unique ?_
    --> y : Space  ⊢ HasDerivAt (fun t => f (ins i y z + t • ins i (ev k) 0)) (((pd k) ((sl i z) f)) y) 0
    have q (t : ℝ) : ins i y z+t • ins i (ev k) 0 = ins i (y+t • ev k) z := by ext1 l; /-> l : Fin 3  ⊢ (ins i y z + t • ins i (ev k) 0) l = ins i (y + t • ev k) z l -/ induction l using i.succAboveCases <;> simp
    simpa only [q, HasLineDerivAt, sl_ap] using lds' k (sl i z f) y
  simp only [e]; rw [← Gr, Gr_eq]
  --> ⊢ ((Kf T) ((sl i z) f)) ((sl i z) f) ≤ ((Kf fun p => ‖p‖ ^ 2) ((sl i z) f)) ((sl i z) f)
  exact (hK kT.p.wt _ _).le (hK r2w _ _) fun p => mul_le_mul_of_nonneg_right (T_bd p).2 (mul_self_nonneg _)
lemma cutoff {E} {f : S3} (a : sw f = -f) (h : qf T E f f < 0) : ∃ g : S3, sw g = -g ∧ HasCompactSupport g ∧ qf T E g g < 0 := by
  obtain ⟨χ,cs,c0,cw⟩ : ∃ χ : S3, HasCompactSupport χ ∧ χ 0 = 1 ∧ ∀ x, χ (swe x) = χ x := by
    let b : ContDiffBump (0 : X 3) := default
    have c : HasCompactSupport fun x => b x*b (swe x) := b.hasCompactSupport.mul_right
    refine ⟨c.toSchwartzMap (b.contDiff.mul (b.contDiff.comp swe.contDiff)), c, ?_, fun x => ?_⟩
    --> ⊢ (c.toSchwartzMap ⋯) 0 = 1
    · show b 0*b (swe 0) = 1; simp [b.one_of_mem_closedBall (Metric.mem_closedBall_self b.rIn_pos.le)]
    --> x : X 3  ⊢ (c.toSchwartzMap ⋯) (swe x) = (c.toSchwartzMap ⋯) x
    · show b _*b _ = b _*b _; /-> ⊢ ↑b (swe x) * ↑b (swe (swe x)) = ↑b x * ↑b (swe x) -/ rw [swi, mul_comm]
  have ex (s : ℝ) : ∃ g : S3, ∀ x, g x = χ (s • x)*f x := ⟨_, SchwartzMap.smulLeftCLM_apply_apply (χ.hasTemperateGrowth.comp (s • ContinuousLinearMap.id ℝ (X 3)).hasTemperateGrowth) f⟩
  choose g e using ex
  --> g : ℝ → S3;  e : ∀ (s : ℝ) (x : X 3), (g s) x = χ (s • x) * f x
  have g0 : g 0 = f := by ext; /-> x✝ : X 3  ⊢ (g 0) x✝ = f x✝ -/ simp [e,c0]
  have bd (χ : S3) (c : ℝ) (x) : ‖(χ x-c)^2‖ ≤ (SchwartzMap.seminorm ℝ 0 0 χ+‖c‖)^2 := by grw [norm_pow, norm_sub_le, χ.norm_le_seminorm ℝ]
  have W {w} (k : Wt w) : ContinuousAt (fun s => Wf w (g s) (g s)) 0 := by
    obtain ⟨I,c,i⟩ := ctsI (by fun_prop) (bd χ 0) (hW k f f).1
    --> I : ℝ → ℝ;  c : Continuous I
    --> i : ∀ (s : ℝ), HI (fun x => (χ (s • x) - 0) ^ 2 * (w x * (f x * f x))) (I s)
    exact (c.congr fun s => (i s).eq (hW k _ _) fun x => by rw [e]; ring).continuousAt
  have K (i) : ContinuousAt (fun s => Kf (fun x => T (x i)) (g s) (g s)) 0 := by
    choose I c u using fun k => ctsI (by fun_prop) (bd χ 1) (hI (p3 i k f) (p3 i k f)).1
    --> I : Fin 3 → ℝ → ℝ;  c : ∀ (k : Fin 3), Continuous (I k)
    --> u : ∀ (k : Fin 3) (s : ℝ), HI (fun x => (χ (s • x) - 1) ^ 2 * ((p3 i k f) x * (p3 i k f) x)) (I k s)
    choose J d v using fun k => ctsI (by fun_prop) (bd (p3 i k χ) 0) (hI f f).1
    --> J : Fin 3 → ℝ → ℝ;  d : ∀ (k : Fin 3), Continuous (J k)
    --> v : ∀ (k : Fin 3) (s : ℝ), HI (fun x => ((p3 i k χ) (s • x) - 0) ^ 2 * (f x * f x)) (J k s)
    have I0 (k) : I k 0 = 0 := by simp [← (u k 0).2, c0]
    have P (f : S3) : 0 ≤ Kf (fun x => T (x i)) f f := Wf_pos (kT.p.wt.ev i) (fun _ => (T_bd _).1) _
    have l (s) : Kf (fun x => T (x i)) (g s-f) (g s-f) ≤ ∑ k, 2*(I k s+s^2*J k s) := (K_le i _).trans (Finset.sum_le_sum fun k _ =>
      (hI _ _).le (((u k s).add ((v k s).mul _)).mul 2) fun x => by
        --> s : ℝ;  k : Fin 3;  x✝ : k ∈ Finset.univ;  x : X 3
        --> ⊢ (p3 i k (g s - f)) x * (p3 i k (g s - f)) x ≤ 2 * ((χ (s • x) - 1) ^ 2 * ((p3 i k f) x * (p3 i k f) x) + s ^ 2 * (((p3 i k χ) (s • x) - 0) ^ 2 * (f x * f x)))
        have A := (((p3d i k χ (s • x)).comp_of_eq 0 ((hasDerivAt_id' (0:ℝ)).const_mul s) (by simp)).fun_mul (p3d i k f x)).fun_sub (p3d i k f x)
        --> A : HasDerivAt (fun i_1 => ((fun t => χ (s • x + t • ins i (ev k) 0)) ∘ fun y => s * y) i_1 * f (x + i_1 • ins i (ev k) 0) - f (x + i_1 • ins i (ev k) 0)) ((p3 i k χ) (s • x) * (s * 1) * f (x + 0 • ins i (ev k) 0) + ((fun t => χ (s • x + t • ins i (ev k) 0)) ∘ fun y => s * y) 0 * (p3 i k f) x - (p3 i k f) x) 0
        have B := p3d i k (g s-f) x
        --> B : HasDerivAt (fun t => (g s - f) (x + t • ins i (ev k) 0)) ((p3 i k (g s - f)) x) 0
        simp only [SchwartzMap.sub_apply, e, smul_add, smul_smul] at B
        --> B : HasDerivAt (fun t => χ (s • x + (s * t) • ins i (ev k) 0) * f (x + t • ins i (ev k) 0) - f (x + t • ins i (ev k) 0)) ((p3 i k (g s - f)) x) 0
        rw [B.unique A]; simp; /-> ⊢ ((p3 i k χ) (s • x) * s * f x + χ (s • x) * (p3 i k f) x - (p3 i k f) x) * ((p3 i k χ) (s • x) * s * f x + χ (s • x) * (p3 i k f) x - (p3 i k f) x) ≤ 2 * (… + s ^ 2 * ((p3 i k χ) (s • x) ^ 2 * (f x * f x))) -/ linarith [sq_nonneg (p3 i k χ (s • x)*s*f x-(χ (s • x)-1)*p3 i k f x)])
    have t := squeeze_zero (fun _ => P _) l (Continuous.tendsto' (by fun_prop) 0 0 (by simp [I0]))
    --> t : Filter.Tendsto (fun x => ((Kf fun x => T (x i)) (g x - f)) (g x - f)) (nhds 0) (nhds 0)
    have S := Kf_s (fun x : X 3 => T (x i))
    --> S : ∀ (f g : Fe.S (X 3)), ((Kf fun x => T (x i)) f) g = ((Kf fun x => T (x i)) g) f
    generalize Kf (fun x : X 3 => T (x i)) = B at P t S ⊢
    --> B : Fe.S (X 3) →ₗ[ℝ] Fe.S (X 3) →ₗ[ℝ] ℝ;  P : ∀ (f : S3), 0 ≤ (B f) f
    --> t : Filter.Tendsto (fun x => (B (g x - f)) (g x - f)) (nhds 0) (nhds 0)
    --> S : ∀ (f g : Fe.S (X 3)), (B f) g = (B g) f  ⊢ ContinuousAt (fun s => (B (g s)) (g s)) 0
    have m : Filter.Tendsto (fun s => B (g s-f) f) (nhds 0) (nhds 0) := squeeze_zero_norm (fun s => abs_le_sqrt (by
      generalize g s-f = d
      --> d : S3  ⊢ (B d) f ^ 2 ≤ (B d) d * (B f) f
      have := discrim_le_zero (a := B d d) (b := 2*B d f) (c := B f f) fun t => by have := P (t • d+f); simp [S f d] at this; /-> t : ℝ;  this : 0 ≤ t * (t * (B d) d + (B d) f) + (t * (B d) f + (B f) f)  ⊢ 0 ≤ (B d) d * (t * t) + 2 * (B d) f * t + (B f) f -/ linarith
      --> this : discrim ((B d) d) (2 * (B d) f) ((B f) f) ≤ 0
      unfold discrim at this; linarith : _ ≤ B (g s-f) (g s-f)*B f f)) (by simpa only [zero_mul, sqrt_zero] using (t.mul_const (B f f)).sqrt)
    have := ((t.add m).add m).add_const (B f f)
    --> this : Filter.Tendsto (fun x => (B (g x - f)) (g x - f) + (B (g x - f)) f + (B (g x - f)) f + (B f) f) (nhds 0) (nhds (0 + 0 + 0 + (B f) f))
    simp only [zero_add] at this
    --> this : Filter.Tendsto … (nhds 0) (nhds ((B f) f))
    rw [ContinuousAt, g0]; /-> ⊢ Filter.Tendsto (fun s => (B (g s)) (g s)) (nhds 0) (nhds ((B f) f)) -/ exact this.congr fun s => by simp [S f (g s)]
  have Q : ContinuousAt (fun s => qf T E (g s) (g s)) 0 :=
    have A (i) := (K i).sub ((W (irw.ev i)).const_mul 26)
    ((((A 0).add (A 1)).add (A 2)).add (((W (irw.w3 0)).add (W (irw.w3 1))).add (W (irw.w3 2)))).sub ((W (.const 1)).const_mul E)
  obtain ⟨s,p,q⟩ := (Q.eventually_lt continuousAt_const (by rwa [g0])).exists_gt
  --> s : ℝ;  p : 0 < s;  q : ((qf T E) (g s)) (g s) < 0
  refine ⟨g s, ?_, ?_, q⟩
  --> ⊢ sw (g s) = -g s
  · ext x; have : f (swe x) = -f x := DFunLike.congr_fun a x
    --> x : X 3  ⊢ (sw (g s)) x = (-g s) x
    simp [sw, e, this, show χ (s • swe x) = χ (s • x) by rw [← map_smul, cw]]
  --> ⊢ HasCompactSupport ⇑(g s)
  · rw [show ⇑(g s) = _ from funext (e s)]; /-> ⊢ HasCompactSupport fun x => χ (s • x) * f x -/ exact (cs.comp_smul p.ne').mul_right
lemma finish {E U} (l : ∀ f, sw f = -f → 0 ≤ qf T E f f) {f} (a : sw f = -f) (u : qf T U f f < 0) : E ≤ quantity ∧ quantity < U := by
  obtain ⟨g,a,c,u⟩ := cutoff a u
  --> g : S3;  a : sw g = -g;  c : HasCompactSupport ⇑g;  u : ((qf T U) g) g < 0
  have p : 0 < ip g g := (ip_pos g).lt_of_ne' fun z => by simp [ip_zero z] at u
  have s : 0 < (√(ip g g))⁻¹ := by positivity
  have n : ip ((√(ip g g))⁻¹ • g) ((√(ip g g))⁻¹ • g) = 1 := by simp; field_simp; /-> ⊢ (ip g) g = √((ip g) g) ^ 2 -/ rw [sq_sqrt p.le]
  generalize (√(ip g g))⁻¹ = t at s n
  --> t : ℝ;  s : 0 < t;  n : (ip (t • g)) (t • g) = 1
  have st : (molecule 3 2 nuclei).IsState ⇑(t • g) := by
    refine ⟨SchwartzMap.smooth _ _, c.mul_left (f := fun _ => t), fun i j d e x => ?_, by simp only [sq, (hI _ _).2, n]⟩
    --> i j : Fin 3;  d : i ≠ j;  e : ↑i < 2 ↔ ↑j < 2;  x : Fin 3 → Space
    --> ⊢ (t • g) (x ∘ ⇑(Equiv.swap i j)) = -(t • g) x
    rw [show Equiv.swap i j = Equiv.swap 0 1 by revert i j; /-> ⊢ ∀ (i j : Fin 3), i ≠ j → (↑i < 2 ↔ ↑j < 2) → Equiv.swap i j = Equiv.swap 0 1 -/ decide]
    --> ⊢ (t • g) (x ∘ ⇑(Equiv.swap 0 1)) = -(t • g) x
    exact DFunLike.congr_fun (show sw (t • g) = -(t • g) by simp [a]) x
  have lb : ∀ e ∈ En '' {ψ | (molecule 3 2 nuclei).IsState ψ}, E ≤ e := by
    rintro _ ⟨ψ,⟨d,c,p,n⟩,rfl⟩
    --> ψ : X 3 → ℝ;  d : ContDiff ℝ (↑⊤) ψ;  c : HasCompactSupport ψ;  p : (molecule 3 2 nuclei).Allowed ψ
    --> n : ∫ (x : Fin 3 → Space), ψ x ^ 2 = 1  ⊢ E ≤ En ψ
    obtain ⟨f,rfl⟩ : ∃ f : S3, ⇑f = ψ := ⟨c.toSchwartzMap d, rfl⟩
    --> ⊢ E ≤ En ⇑f
    simp only [sq, (hI _ _).2] at n
    --> n : (ip f) f = 1
    rw [En_eq f E, n]; /-> ⊢ E ≤ ((qf T E) f) f + E * 1 -/ linarith [l f (SchwartzMap.ext (p 0 1 (by decide) (by decide)))]
  refine ⟨le_csInf ⟨_,_,st,rfl⟩ lb, (csInf_le ⟨E,lb⟩ ⟨_,st,rfl⟩).trans_lt ?_⟩
  --> ⊢ En ⇑(t • g) < U
  rw [En_eq _ U, n]; simp; /-> ⊢ t * (t * ((qf T U) g) g) < 0 -/ exact mul_neg_of_pos_of_neg s (mul_neg_of_pos_of_neg s u)

def Bd (B : BF) (u : S3) (δ : ℝ) := ∀ g, |B g u| ≤ δ*nm g
section
variable {B C : BF} {u v : S3} {a b : ℝ}
lemma Bd.add (h : Bd B u a) (k : Bd B v b) : Bd B (u+v) (a+b) := fun g => by grw [map_add, abs_add_le, h g, k g, add_mul]
lemma Bd.add' (h : Bd B u a) (k : Bd C u b) : Bd (B+C) u (a+b) := fun g => (abs_add_le (B g u) (C g u)).trans (by grw [h g, k g, add_mul])
lemma Bd.as (h : Bd B u a) (s : ∀ f g, B (sw f) (sw g) = B f g) : Bd B (u-sw u) (2*a) := fun g => by
  --> ⊢ |(B g) (u - sw u)| ≤ 2 * a * nm g
  grw [map_sub, abs_sub, ← s g (sw u), sw_sw, h g, h (sw g)]; simp only [nm, ip_sw]; /-> ⊢ a * √((ip g) g) + a * √((ip g) g) ≤ 2 * a * √((ip g) g) -/ linarith
end
lemma Res.bd {t φ e δ} (r : Res t φ e δ) (k : Kin t) (d : 0 ≤ δ) (i) {c : S2} (n : ip c c = 1) (g) : |Hi t i g (tn i φ c)-e*ip g (tn i φ c)| ≤ δ*nm g := by
  have := discrim_le_zero (a := δ^2*ip g g) (b := 2*(Hi t i g (tn i φ c)-e*ip g (tn i φ c))) (c := 1) fun s => by
    --> s : ℝ
    --> ⊢ 0 ≤ δ ^ 2 * (ip g) g * (s * s) + 2 * (((Hi t i) g) (((tn i) φ) c) - e * (ip g) (((tn i) φ) c)) * s + 1
    have := ((((I_sl i g g).mul (s*s*δ^2)).add (((H_sl k i g (tn i φ c)).sub ((I_sl i g (tn i φ c)).mul e)).mul (2*s))).add (hI c c)).pos fun z => by
      --> z : X 2
      --> ⊢ 0 ≤ s * s * δ ^ 2 * (ip ((sl i z) g)) ((sl i z) g) + 2 * s * (((h1 t) ((sl i z) g)) ((sl i z) (((tn i) φ) c)) - e * (ip ((sl i z) g)) ((sl i z) (((tn i) φ) c))) + c z * c z
      have := pow_le_pow_left₀ (abs_nonneg _) (r (sl i z g)) 2
      --> this : |((h1 t) ((sl i z) g)) φ - e * (ip ((sl i z) g)) φ| ^ 2 ≤ (δ * nm ((sl i z) g)) ^ 2
      rw [sq_abs, mul_pow, nm_sq] at this
      --> this : (((h1 t) ((sl i z) g)) φ - e * (ip ((sl i z) g)) φ) ^ 2 ≤ δ ^ 2 * (ip ((sl i z) g)) ((sl i z) g)
      simp only [sl_tn, map_smul, smul_eq_mul]
      --> ⊢ 0 ≤ … + 2 * s * (c z * ((h1 t) ((sl i z) g)) φ - e * (c z * (ip ((sl i z) g)) φ)) + c z * c z
      linear_combination s^2*this+sq_nonneg (s*(h1 t (sl i z g) φ-e*ip (sl i z g) φ)+c z)
    --> this : 0 ≤ s * s * δ ^ 2 * (ip g) g + 2 * s * (((Hi t i) g) (((tn i) φ) c) - e * (ip g) (((tn i) φ) c)) + (ip c) c
    linarith
  --> this : discrim (δ ^ 2 * (ip g) g) (2 * (((Hi t i) g) (((tn i) φ) c) - e * (ip g) (((tn i) φ) c))) 1 ≤ 0
  apply abs_le_of_sq_le_sq _ (mul_nonneg d (nm_pos g))
  --> ⊢ (((Hi t i) g) (((tn i) φ) c) - e * (ip g) (((tn i) φ) c)) ^ 2 ≤ (δ * nm g) ^ 2
  rw [mul_pow, nm_sq]; unfold discrim at this; /-> this : (2 * (((Hi t i) g) (((tn i) φ) c) - e * (ip g) (((tn i) φ) c))) ^ 2 - 4 * (δ ^ 2 * (ip g) g) * 1 ≤ 0  ⊢ (((Hi t i) g) (((tn i) φ) c) - e * (ip g) (((tn i) φ) c)) ^ 2 ≤ δ ^ 2 * (ip g) g -/ linarith
def Ph (a b : S1) := pr a b a-sw (pr a b a)
def Wd (D : ℝ) : BF := Vs-D • ip
lemma Wd_eq (D f g) : Wd D f g = Vs f g-D*ip f g := rfl
lemma Wd_sw (D f g) : Wd D (sw f) (sw g) = Wd D f g := by simp [Wd_eq, Vs_sw]
lemma Ph_res {a b e f δ E D} (r : Res T a e δ) (s : Res T b f δ) (d : 0 ≤ δ) (n : ip a a = 1) (m : ip b b = 1) (h : D = E-(2*e+f)) (g) :
    |qf T E g (Ph a b)-Wd D g (Ph a b)| ≤ 2*(3*δ)*nm g := by
  refine Bd.as (B := qf T E-Wd D) (fun g => ?_) (by simp [qf_sw kT, Wd_sw]) g
  --> ⊢ |((qf T E - Wd D) g) (pr a b a)| ≤ 3 * δ * nm g
  have A := r.bd kT d 0 (c := t2 b a) (by simp [n,m]) g
  --> A : |((Hi T 0) g) (((tn 0) a) ((t2 b) a)) - e * (ip g) (((tn 0) a) ((t2 b) a))| ≤ δ * nm g
  have B := s.bd kT d 1 (c := t2 a a) (by simp [n,m]) g
  --> B : |((Hi T 1) g) (((tn 1) b) ((t2 a) a)) - f * (ip g) (((tn 1) b) ((t2 a) a))| ≤ δ * nm g
  have C := r.bd kT d 2 (c := t2 a b) (by simp [n,m]) g
  --> C : |((Hi T 2) g) (((tn 2) a) ((t2 a) b)) - e * (ip g) (((tn 2) a) ((t2 a) b))| ≤ δ * nm g
  simp only [← pr0, ← pr2, ← pr.eq_1, abs_le, LinearMap.sub_apply, qf_eq, Wd_eq, Hs, LinearMap.add_apply, h] at *
  --> h : True
  --> A : -(δ * nm g) ≤ ((Hi T 0) g) (pr a b a) - e * (ip g) (pr a b a) ∧ ((Hi T 0) g) (pr a b a) - e * (ip g) (pr a b a) ≤ δ * nm g
  --> B : -(δ * nm g) ≤ ((Hi T 1) g) (pr a b a) - f * (ip g) (pr a b a) ∧ ((Hi T 1) g) (pr a b a) - f * (ip g) (pr a b a) ≤ δ * nm g
  --> C : -(δ * nm g) ≤ ((Hi T 2) g) (pr a b a) - e * (ip g) (pr a b a) ∧ ((Hi T 2) g) (pr a b a) - e * (ip g) (pr a b a) ≤ δ * nm g
  --> ⊢ -(3 * δ * nm g) ≤ ((Hi T 0) g) (pr a b a) + ((Hi T 1) g) (pr a b a) + ((Hi T 2) g) (pr a b a) + (Vs g) (pr a b a) - E * (ip g) (pr a b a) - ((Vs g) (pr a b a) - (E - (2 * e + f)) * (ip g) (pr a b a)) ∧ ((Hi T 0) g) (pr a b a) + ((Hi T 1) g) (pr a b a) + ((Hi T 2) g) (pr a b a) + (Vs g) (pr a b a) - E * (ip g) (pr a b a) - ((Vs g) (pr a b a) - (E - (2 * e + f)) * (ip g) (pr a b a)) ≤ 3 * δ * nm g
  constructor <;> linarith
lemma hardy' (f : S1) (y) : ∫ x, ir (x-y)^2*(f x*f x) ≤ 4*Gr f := by
  obtain ⟨g,e⟩ : ∃ g : S1, ∀ x, g x = f (x+y) := ⟨f.compSubConstCLM ℝ (-y), by simp⟩
  have d (k x) : pd k g x = pd k f (x+y) := HasDerivAt.unique (lds' k g x) (by simpa only [e, HasLineDerivAt, add_right_comm] using lds' k f (x+y))
  have := hardy g
  --> this : ((Wf fun x => ir x ^ 2) g) g ≤ 4 * Gr g
  rw [← integral_add_right_eq_self _ y]
  --> ⊢ ∫ (x : Space), ir (x + y - y) ^ 2 * (f (x + y) * f (x + y)) ∂volume ≤ 4 * Gr f
  simpa only [Gr, ← (hI _ _).2, Wf_eq ir2w, d, e, add_sub_cancel_right, fun k => integral_add_right_eq_self (μ := volume) (fun x => pd k f x*pd k f x) y] using this
lemma hardy2 {u v : S1} {a b : ℝ} (p : ip u u ≤ a^2) (q : ip v v ≤ b^2) (h : Gr u ≤ 900*a^2 ∨ Gr v ≤ 900*b^2) : Wf (W2 fun x => ir x^2) (t2 u v) (t2 u v) ≤ (60*a*b)^2 := by
  have m := (volume_preserving_finTwoArrow Space).symm
  --> m : MeasurePreserving (⇑MeasurableEquiv.finTwoArrow.symm) volume volume
  obtain ⟨i,e⟩ := hW ir2w.w2 (t2 u v) (t2 u v)
  --> i : Integrable (fun x => W2 (fun x => ir x ^ 2) x * (((t2 u) v) x * ((t2 u) v) x)) volume
  --> e : ∫ (x : X 2), (fun x => W2 (fun x => ir x ^ 2) x * (((t2 u) v) x * ((t2 u) v) x)) x = ((Wf (W2 fun x => ir x ^ 2)) ((t2 u) v)) ((t2 u) v)
  have i := m.integrable_comp_of_integrable i
  --> i : Integrable (… ∘ ⇑MeasurableEquiv.finTwoArrow.symm) volume
  rw [← e, ← m.integral_comp']
  --> ⊢ ∫ (x : Space × Space), W2 (fun x => ir x ^ 2) (MeasurableEquiv.finTwoArrow.symm x) * (((t2 u) v) (MeasurableEquiv.finTwoArrow.symm x) * ((t2 u) v) (MeasurableEquiv.finTwoArrow.symm x)) ≤ (60 * a * b) ^ 2
  rcases h with h|h
  --> h : Gr u ≤ 900 * a ^ 2
  · refine (HI.le ⟨i.integral_prod_right, (integral_prod_symm _ i).symm⟩ ((hI v v).mul (4*(900*a^2))) fun y => ?_).trans (by nlinarith [sq_nonneg a])
    --> y : Space
    --> ⊢ ∫ (x : Space), ((fun x => W2 (fun x => ir x ^ 2) x * (((t2 u) v) x * ((t2 u) v) x)) ∘ ⇑MeasurableEquiv.finTwoArrow.symm) (x, y) ≤ 4 * (900 * a ^ 2) * (v y * v y)
    rw [← sq]; grw [← h, ← hardy' u y, ← integral_mul_const]; apply le_of_eq; congr 1; ext x; simp [W2]; /-> x : Space  ⊢ ir (x - y) ^ 2 * (u x * v y * (u x * v y)) = ir (x - y) ^ 2 * (u x * u x) * v y ^ 2 -/ ring
  --> h : Gr v ≤ 900 * b ^ 2
  · refine (HI.le ⟨i.integral_prod_left, (integral_prod _ i).symm⟩ ((hI u u).mul (4*(900*b^2))) fun y => ?_).trans (by nlinarith [sq_nonneg b])
    --> y : Space
    --> ⊢ ∫ (y_1 : Space), ((fun x => W2 (fun x => ir x ^ 2) x * (((t2 u) v) x * ((t2 u) v) x)) ∘ ⇑MeasurableEquiv.finTwoArrow.symm) (y, y_1) ≤ 4 * (900 * b ^ 2) * (u y * u y)
    rw [← sq]; grw [← h, ← hardy' v y, ← integral_mul_const]; apply le_of_eq; congr 1; ext x; simp [W2, ir_s y]; /-> x : Space  ⊢ ir (x - y) ^ 2 * (u y * v x * (u y * v x)) = ir (x - y) ^ 2 * (v x * v x) * u y ^ 2 -/ ring
lemma pr_bd {u v w : S1} {a b c D η : ℝ} (p : ip u u ≤ a^2) (q : ip v v ≤ b^2) (r : ip w w ≤ c^2) (e : η = a*b*c) (z : 0 ≤ η) (d : |D| ≤ 28)
    (h0 : Gr v ≤ 900*b^2 ∨ Gr w ≤ 900*c^2) (h1 : Gr u ≤ 900*a^2 ∨ Gr w ≤ 900*c^2) (h2 : Gr u ≤ 900*a^2 ∨ Gr v ≤ 900*b^2) : Bd (Wd D) (pr u v w) (208*η) := fun g => by
  --> ⊢ |((Wd D) g) (pr u v w)| ≤ 208 * η * nm g
  have k (i) {u c} {x y : ℝ} (p : ip u u ≤ x) (q : Wf (W2 fun x => ir x^2) c c ≤ y) (e : x*y = (60*η)^2) : |Ve i g (tn i u c)| ≤ 60*η*nm g :=
    HI.cs (u := fun x => W3 ir i x*tn i u c x) ((hW (irw.w3 i) g (tn i u c)).cg (fun _ => by ring) rfl) ((hW (ir2w.w3 i) (tn i u c) (tn i u c)).cg (fun _ => by simp only [W3,W2]; ring) rfl) (by positivity)
      (by rw [W_tn ir2w, ← e]; /-> p✝ : (ip u✝) u✝ ≤ a ^ 2;  r : (ip w) w ≤ c✝ ^ 2;  e✝ : η = a * b * c✝;  h0 : Gr v ≤ 900 * b ^ 2 ∨ Gr w ≤ 900 * c✝ ^ 2;  h1 : Gr u✝ ≤ 900 * a ^ 2 ∨ Gr w ≤ 900 * c✝ ^ 2;  h2 : Gr u✝ ≤ 900 * a ^ 2 ∨ Gr v ≤ 900 * b ^ 2;  i : Fin 3;  u : S Space;  c : S (X 2);  x y : ℝ;  p : (ip u) u ≤ x;  q : ((Wf (W2 fun x => ir x ^ 2)) c) c ≤ y;  e : x * y = (60 * η) ^ 2  ⊢ (ip u) u * ((Wf (W2 fun x => ir x ^ 2)) c) c ≤ x * y -/ exact mul_le_mul p q (Wf_pos ir2w.w2 (fun _ => sq_nonneg _) _) ((ip_pos _).trans p))
  have A := k 0 p (hardy2 q r h0) (by rw [e]; ring); have B := k 1 q (hardy2 p r h1) (by rw [e]; ring); have C := k 2 r (hardy2 p q h2) (by rw [e]; /-> A : |((Ve 0) g) (((tn 0) u) ((t2 v) w))| ≤ 60 * η * nm g;  B : |((Ve 1) g) (((tn 1) v) ((t2 u) w))| ≤ 60 * η * nm g  ⊢ c ^ 2 * (60 * a * b) ^ 2 = (60 * (a * b * c)) ^ 2 -/ ring)
  --> A : |((Ve 0) g) (((tn 0) u) ((t2 v) w))| ≤ 60 * η * nm g
  --> B : |((Ve 1) g) (((tn 1) v) ((t2 u) w))| ≤ 60 * η * nm g
  --> C : |((Ve 2) g) (((tn 2) w) ((t2 u) v))| ≤ 60 * η * nm g
  have n : nm (pr u v w) ≤ η := sqrt_le_iff.2 ⟨z, by have := ip_pos u; have := ip_pos w; rw [ip_pr, e]; grw [q,p,r]; /-> this✝ : 0 ≤ (ip u) u;  this : 0 ≤ (ip w) w  ⊢ b ^ 2 * (a ^ 2 * c ^ 2) ≤ (a * b * c) ^ 2 -/ linarith⟩
  have := nm_pos g
  --> this : 0 ≤ nm g
  simp only [← pr0, ← pr2, ← pr.eq_1, Wd_eq, Vs, LinearMap.add_apply] at *
  --> A : |((Ve 0) g) (pr u v w)| ≤ 60 * η * nm g;  B : |((Ve 1) g) (pr u v w)| ≤ 60 * η * nm g
  --> C : |((Ve 2) g) (pr u v w)| ≤ 60 * η * nm g
  --> ⊢ |((Ve 0) g) (pr u v w) + ((Ve 1) g) (pr u v w) + ((Ve 2) g) (pr u v w) - D * (ip g) (pr u v w)| ≤ 208 * η * nm g
  grw [abs_sub, abs_add_three, A, B, C, abs_mul, d, ip_cs, n]; /-> ⊢ 60 * η * nm g + 60 * η * nm g + 60 * η * nm g + 28 * (η * nm g) ≤ 208 * η * nm g -/ linarith
def Gd (a : S1) := ip a a = 1 ∧ Gr a ≤ 900
lemma Ph_near {a b u v} {η D : ℝ} (A : Gd a) (B : Gd b) (U : Gd u) (V : Gd v) (z : 0 ≤ η) (p : 2-2*ip a u ≤ η^2) (q : 2-2*ip b v ≤ η^2) (d : |D| ≤ 28) (g) :
    |Wd D g (Ph a b)-Wd D g (Ph u v)| ≤ 1248*η*nm g := by
  have p : ip (a-u) (a-u) ≤ η^2 := by simp [A.1, U.1, ip_s u a]; /-> ⊢ 1 ≤ η ^ 2 + ((ip a) u - 1) + (ip a) u -/ linarith
  have q : ip (b-v) (b-v) ≤ η^2 := by simp [B.1, V.1, ip_s v b]; /-> ⊢ 1 ≤ η ^ 2 + ((ip b) v - 1) + (ip b) v -/ linarith
  have n {a} (A : Gd a) : ip a a ≤ 1^2 := by simp [A.1]
  have m {a} (A : Gd a) : Gr a ≤ 900*1^2 := by simp [A.2]
  have := (((pr_bd p (n B) (n A) (by ring) z d (.inr (m A)) (.inr (m A)) (.inr (m B))).add (pr_bd (n U) q (n A) (by ring) z d (.inr (m A)) (.inr (m A)) (.inl (m U)))).add
    (pr_bd (n U) (n V) p (by ring) z d (.inl (m V)) (.inl (m U)) (.inl (m U)))).as (Wd_sw D) g
  --> this : |((Wd D) g) (pr (a - u) b a + pr u (b - v) a + pr u v (a - u) - sw (pr (a - u) b a + pr u (b - v) a + pr u v (a - u)))| ≤ 2 * (208 * η + 208 * η + 208 * η) * nm g
  rw [show pr (a-u) b a+pr u (b-v) a+pr u v (a-u) = pr a b a-pr u v u by ext; simp [pr_ap]; ring] at this
  --> this : |((Wd D) g) (pr a b a - pr u v u - sw (pr a b a - pr u v u))| ≤ 2 * (208 * η + 208 * η + 208 * η) * nm g
  simp only [Ph, map_sub, abs_le] at *; constructor <;> linarith
lemma Ph_sw (a b) : sw (Ph a b) = -Ph a b := by simp [Ph]
lemma as_r {B : BF} (h : ∀ f g, B (sw f) (sw g) = B f g) {f} (a : sw f = -f) (g) : B f (g-sw g) = 2*B f g := by rw [map_sub, anti h a]; /-> ⊢ (B f) g - -(B f) g = 2 * (B f) g -/ ring
end FileE
section FileF
open Numerics (nf fc ue ff uu nn ns nw n0 tj tp dsq gx grid taylor ttail tm c2 fs fam cp rho cnt nk kt kw kn kx kf ke mus)
lemma Nc : Numerics.c = cl := rfl
lemma Nc2 : c2 = cl*cl := rfl
lemma Nsp : Numerics.sp = sp := rfl
lemma Npw : Numerics.pw = pw := rfl
lemma cl0 : 0 < cl := by unfold cl; norm_num
lemma c20 : 0 < c2 := mul_pos cl0 cl0
lemma gx_g1 (s) (p : Space) : gx s (‖p‖^2) = g1 s p := rfl
lemma gx0 (s x) : 0 ≤ gx s x := (exp_pos _).le
lemma gx_le {s x y} (h : 0 ≤ s) (l : x ≤ y) : gx s y ≤ gx s x := exp_le_exp.2 (by nlinarith)
lemma gx1 {s x} (h : 0 ≤ s) (l : 0 ≤ x) : gx s x ≤ 1 := by simpa [gx] using gx_le h l
lemma cover (g : ℕ → ℝ) {x} (h : g 0 ≤ x) (n) : g n ≤ x ∨ ∃ k < n, g k ≤ x ∧ x ≤ g (k+1) := by
  induction n with
  | zero => exact .inl h
  | succ n i =>
    rcases i with i|⟨k,l,i⟩
    · exact (le_total _ _).imp_right fun l => ⟨n, by omega, i, l⟩
    · exact .inr ⟨k, by omega, i⟩
lemma tay {a b C : ℝ} (m : ℕ) : ∀ D : ℕ → ℝ → ℝ, (∀ n, ∀ x ∈ Icc a b, HasDerivAt (D n) (D (n+1) x) x) → (∀ x ∈ Icc a b, |D m x| ≤ C) →
    ∀ x ∈ Icc a b, |D 0 x| ≤ ∑ n ∈ Finset.range m, |D n a| *(x-a)^n/n.factorial+C*(x-a)^m/m.factorial := by
  induction m with
  --> ⊢ ∀ (D : ℕ → ℝ → ℝ), … → (∀ x ∈ Icc a b, |D 0 x| ≤ C) → ∀ x ∈ Icc a b, |D 0 x| ≤ ∑ n ∈ Finset.range 0, … + C * (x - a) ^ 0 / ↑(Nat.factorial 0)
  | zero => intro D _ h; /-> D : ℕ → ℝ → ℝ;  a✝ : ∀ (n : ℕ), ∀ x ∈ Icc a b, HasDerivAt (D n) (D (n + 1) x) x;  h : ∀ x ∈ Icc a b, |D 0 x| ≤ C -/ simpa using h
  | succ m i =>
    --> i : ∀ (D : ℕ → ℝ → ℝ), (∀ (n : ℕ), ∀ x ∈ Icc a b, HasDerivAt (D n) (D (n + 1) x) x) → (∀ x ∈ Icc a b, |D m x| ≤ C) → ∀ x ∈ Icc a b, |D 0 x| ≤ ∑ n ∈ Finset.range m, |D n a| * (x - a) ^ n / ↑n.factorial + C * (x - a) ^ m / ↑m.factorial
    --> ⊢ ∀ (D : ℕ → ℝ → ℝ), … → (∀ x ∈ Icc a b, |D (m + 1) x| ≤ C) → ∀ x ∈ Icc a b, |D 0 x| ≤ ∑ n ∈ Finset.range (m + 1), … + C * (x - a) ^ (m + 1) / ↑(m + 1).factorial
    intro D d h
    --> D : ℕ → ℝ → ℝ;  d : ∀ (n : ℕ), ∀ x ∈ Icc a b, HasDerivAt (D n) (D (n + 1) x) x
    --> h : ∀ x ∈ Icc a b, |D (m + 1) x| ≤ C
    have p (c : ℝ) (n x) : HasDerivAt (fun x : ℝ => c*(x-a)^(n+1)/(n+1).factorial) (c*(x-a)^n/n.factorial) x :=
      (((((hasDerivAt_id' x).sub_const a).fun_pow _).const_mul c).div_const _).congr_deriv (by simp [Nat.factorial_succ]; /-> c : ℝ;  n : ℕ;  x : ℝ  ⊢ c * ((↑n + 1) * (x - a) ^ n) / ((↑n + 1) * ↑n.factorial) = c * (x - a) ^ n / ↑n.factorial -/ field_simp)
    simp only [Finset.sum_range_succ', pow_zero]
    --> ⊢ ∀ x ∈ Icc a b, |D 0 x| ≤ ∑ k ∈ Finset.range m, |D (k + 1) a| * (x - a) ^ (k + 1) / ↑(k + 1).factorial + |D 0 a| * 1 / ↑(Nat.factorial 0) + …
    exact fun x m' => image_norm_le_of_norm_deriv_right_le_deriv_boundary (f := D 0) (fun x m => (d 0 x m).continuousAt.continuousWithinAt) (fun x m => (d 0 x (Ico_subset_Icc_self m)).hasDerivWithinAt) (by simp)
      (fun x => ((HasDerivAt.fun_sum (u := Finset.range m) fun n _ => p |D (n+1) a| n x).add_const (|D 0 a| *1/(Nat.factorial 0))).fun_add (p C m x)) (fun x m => i (fun n => D (n+1)) (fun n => d _) h x (Ico_subset_Icc_self m)) m'
def Ex (q : ℕ) (x : ℝ) := n0 q+∑ l ∈ Finset.range (nn q), nw q l*gx (ns q l) x
lemma dsq_eq (j n) {y} (h : 0 < y) : dsq j n y = cl*(∏ k ∈ Finset.range n, (1/2-(j:ℝ)-k))*y^(1/2-(j:ℝ)-n) := by
  rw [dsq, Nc, rpow_sub h, rpow_sub h, ← sqrt_eq_rpow, rpow_natCast, rpow_natCast]; /-> ⊢ … * (√y / y ^ (n + j)) = (cl * ∏ k ∈ Finset.range n, (1 / 2 - ↑j - ↑k)) * (√y / y ^ j / y ^ n) -/ ring
lemma taylor_ok {q} (s : ∀ l < nn q, 0 < ns q l) {a b x} (h : 0 ≤ a) (m : x ∈ Icc a b) : |Ex q x-dsq (tj q) 0 (c2+x)| ≤ taylor q a b := by
  have y {x} (l : a ≤ x) : 0 < c2+x := by linarith [c20]
  have := tay (a := a) (b := b) (C := ∑ l ∈ Finset.range (nn q), |tp q (tm q+1) l| *gx (ns q l) a+|dsq (tj q) (tm q+1) (c2+a)|) (tm q+1)
    (fun n x => (if n = 0 then n0 q else 0)+∑ l ∈ Finset.range (nn q), tp q n l*gx (ns q l) x-dsq (tj q) n (c2+x)) (fun n x m => ?_) (fun x m => ?_) x m
  · refine le_trans (by simp [Ex,tp]) (this.trans ?_)
    --> ⊢ ∑ n ∈ Finset.range (tm q + 1), |(if n = 0 then n0 q else 0) + ∑ l ∈ Finset.range (nn q), tp q n l * gx (ns q l) a - dsq (tj q) n (c2 + a)| * (x - a) ^ n / ↑n.factorial + (∑ l ∈ Finset.range (nn q), |tp q (tm q + 1) l| * gx (ns q l) a + |dsq (tj q) (tm q + 1) (c2 + a)|) * (x - a) ^ (tm q + 1) / ↑(tm q + 1).factorial ≤ taylor q a b
    have := sub_nonneg.2 m.1; have := m.2
    --> this✝ : 0 ≤ x - a;  this : x ≤ b
    simp only [Numerics.taylor, gx]; gcongr
  --> m✝ : x✝ ∈ Icc a b;  n : ℕ
  --> ⊢ HasDerivAt (fun x => (if n = 0 then n0 q else 0) + ∑ l ∈ Finset.range (nn q), tp q n l * gx (ns q l) x - dsq (tj q) n (c2 + x)) ((if n + 1 = 0 then n0 q else 0) + ∑ l ∈ Finset.range (nn q), tp q (n + 1) l * gx (ns q l) x - dsq (tj q) (n + 1) (c2 + x)) x
  · refine ((hasDerivAt_const _ _).fun_add (.fun_sum fun l _ => ?_)).fun_sub ?_
    --> m✝ : x✝¹ ∈ Icc a b;  l : ℕ;  x✝ : l ∈ Finset.range (nn q)
    --> ⊢ HasDerivAt (fun x => tp q n l * gx (ns q l) x) (tp q (n + 1) l * gx (ns q l) x) x
    · exact (((hasDerivAt_id' x).const_mul _).exp.const_mul _).congr_deriv (by simp only [tp,gx]; /-> ⊢ nw q l * (-(ns q l / 2)) ^ n * (rexp (-(ns q l / 2) * x) * (-(ns q l / 2) * 1)) = nw q l * (-(ns q l / 2)) ^ (n + 1) * rexp (-(ns q l / 2) * x) -/ ring)
    --> ⊢ HasDerivAt (fun x => dsq (tj q) n (c2 + x)) (dsq (tj q) (n + 1) (c2 + x)) x
    · refine (((((hasDerivAt_id' x).const_add c2).rpow_const (p := 1/2-(tj q:ℝ)-n) (.inl (y m.1).ne')).const_mul (cl*(∏ k ∈ Finset.range n, (1/2-(tj q:ℝ)-k)))).congr_of_eventuallyEq ?_).congr_deriv ?_
      --> ⊢ (fun x => dsq (tj q) n (c2 + x)) =ᶠ[nhds x] fun y => (cl * ∏ k ∈ Finset.range n, (1 / 2 - ↑(tj q) - ↑k)) * (c2 + y) ^ (1 / 2 - ↑(tj q) - ↑n)
      · filter_upwards [lt_mem_nhds (show -c2 < x by linarith [y m.1])] with z l; /-> z : ℝ;  l : -c2 < z  ⊢ dsq (tj q) n (c2 + z) = … * (c2 + z) ^ (1 / 2 - ↑(tj q) - ↑n) -/ exact dsq_eq _ _ (by linarith)
      --> ⊢ (cl * ∏ k ∈ Finset.range n, (1 / 2 - ↑(tj q) - ↑k)) * (1 * (1 / 2 - ↑(tj q) - ↑n) * (c2 + x) ^ (1 / 2 - ↑(tj q) - ↑n - 1)) = dsq (tj q) (n + 1) (c2 + x)
      · rw [dsq_eq _ _ (y m.1), Finset.prod_range_succ]; push_cast; rw [← sub_sub]; /-> ⊢ … = cl * ((∏ k ∈ Finset.range n, (1 / 2 - ↑(tj q) - ↑k)) * (1 / 2 - ↑(tj q) - ↑n)) * (c2 + x) ^ (1 / 2 - ↑(tj q) - ↑n - 1) -/ ring
  --> m✝ : x✝ ∈ Icc a b
  --> ⊢ |(if tm q + 1 = 0 then n0 q else 0) + ∑ l ∈ Finset.range (nn q), tp q (tm q + 1) l * gx (ns q l) x - dsq (tj q) (tm q + 1) (c2 + x)| ≤ ∑ l ∈ Finset.range (nn q), |tp q (tm q + 1) l| * gx (ns q l) a + |dsq (tj q) (tm q + 1) (c2 + a)|
  · rw [if_neg (by omega), zero_add]; grw [abs_sub, Finset.abs_sum_le_sum_abs]
    --> ⊢ ∑ i ∈ Finset.range (nn q), |tp q (tm q + 1) i * gx (ns q i) x| + |dsq (tj q) (tm q + 1) (c2 + x)| ≤ …
    refine add_le_add (Finset.sum_le_sum fun l k => ?_) ?_
    --> l : ℕ;  k : l ∈ Finset.range (nn q)
    --> ⊢ |tp q (tm q + 1) l * gx (ns q l) x| ≤ |tp q (tm q + 1) l| * gx (ns q l) a
    · grw [abs_mul, abs_of_nonneg (gx0 _ _), gx_le (s l (by simpa using k)).le m.1]
    --> ⊢ |dsq (tj q) (tm q + 1) (c2 + x)| ≤ |dsq (tj q) (tm q + 1) (c2 + a)|
    · rw [dsq_eq _ _ (y m.1), dsq_eq _ _ (y le_rfl), abs_mul, abs_mul _ (_^_), abs_of_pos (rpow_pos_of_pos (y m.1) _), abs_of_pos (rpow_pos_of_pos (y le_rfl) _)]
      --> ⊢ |cl * ∏ k ∈ Finset.range (tm q + 1), (1 / 2 - ↑(tj q) - ↑k)| * (c2 + x) ^ (1 / 2 - ↑(tj q) - ↑(tm q + 1)) ≤ |cl * ∏ k ∈ Finset.range (tm q + 1), (1 / 2 - ↑(tj q) - ↑k)| * (c2 + a) ^ (1 / 2 - ↑(tj q) - ↑(tm q + 1))
      exact mul_le_mul_of_nonneg_left (rpow_le_rpow_of_nonpos (y le_rfl) (by linarith [m.1]) (by push_cast; linarith [(tj q).cast_nonneg (α := ℝ), (tm q).cast_nonneg (α := ℝ)])) (abs_nonneg _)
lemma grid0 {a} (h : 0 ≤ a) (r k) : 0 ≤ grid a r k := by unfold grid; /-> ⊢ 0 ≤ a * |r ^ k - 1| -/ positivity
lemma amgm {d u v : ℝ} (h : d^2 ≤ u*v) (p : 0 ≤ u) (q : 0 ≤ v) (a b : ℝ) : 2*d*a*b ≤ u*a^2+v*b^2 :=
  (abs_le_of_sq_le_sq' (by linear_combination 4*(a*b)^2*h+sq_nonneg (u*a^2-v*b^2)) (by positivity)).2
def tk (g : ℕ) (p : Space) := T p-fs*ff (fam g) (‖p‖^2)
lemma fam6 (g) : fam g < 6 := by unfold fam; /-> ⊢ (if g = 1 then 4 else 0) < 6 -/ split_ifs <;> omega
def Kk (p : X 3) := ∑ m ∈ Finset.range nk, kw m*(g1 (kt m) (p 0)*g1 (kt m) (p 1)*g1 (kt m) (p 2))
section
variable (F : Facts)
include F
lemma fc0 {k} (h : k < 6) {j} (m : j ∈ Finset.range (nf k)) : 0 ≤ fc k j 0 ∧ 0 ≤ fc k j 1 ∧ 0 ≤ fc k j 2 :=
  have := (F.1 k h).1 j (by simpa using m); ⟨this 0 (by omega), this 1 (by omega), this 2 (by omega)⟩
lemma ue0 {k} (h : k < 6) : 0 ≤ ue k 0 ∧ 0 ≤ ue k 1 ∧ 0 ≤ ue k 2 :=
  have := (F.1 k h).2; ⟨this 0 (by omega), this 1 (by omega), this 2 (by omega)⟩
lemma ff_mono {k} (h : k < 6) {x y} (p : 0 ≤ x) (l : x ≤ y) : ff k x ≤ ff k y := Finset.sum_le_sum fun j m => by
  --> ⊢ fc k j 0 * ((1 - gx (fc k j 1) x) * (1 - gx (fc k j 2) x)) ≤ fc k j 0 * ((1 - gx (fc k j 1) y) * (1 - gx (fc k j 2) y))
  obtain ⟨a,b,c⟩ := fc0 F h m
  --> a : 0 ≤ fc k j 0;  b : 0 ≤ fc k j 1;  c : 0 ≤ fc k j 2
  have := gx_le b l; have := gx_le c l; have := gx1 b p; have := gx1 c p
  --> this✝² : gx (fc k j 1) y ≤ gx (fc k j 1) x;  this✝¹ : gx (fc k j 2) y ≤ gx (fc k j 2) x
  --> this✝ : gx (fc k j 1) x ≤ 1;  this : gx (fc k j 2) x ≤ 1
  exact mul_le_mul_of_nonneg_left (mul_le_mul (by linarith) (by linarith) (by linarith) (by linarith)) a
lemma ff0 {k} (h : k < 6) {x} (p : 0 ≤ x) : 0 ≤ ff k x := le_trans (by simp [ff,gx]) (ff_mono F h le_rfl p)
lemma ff1 {k} (h : k < 6) {x} (p : 0 ≤ x) : ff k x ≤ ∑ j ∈ Finset.range (nf k), fc k j 0 := Finset.sum_le_sum fun j m => by
  --> ⊢ fc k j 0 * ((1 - gx (fc k j 1) x) * (1 - gx (fc k j 2) x)) ≤ fc k j 0
  obtain ⟨a,b,c⟩ := fc0 F h m
  --> a : 0 ≤ fc k j 0;  b : 0 ≤ fc k j 1;  c : 0 ≤ fc k j 2
  exact mul_le_of_le_one_right a (mul_le_one₀ (by simp [gx0]) (by simp [gx1 c p]) (by simp [gx0]))
lemma uu0 {k} (h : k < 6) {x} (p : 0 ≤ x) : 0 ≤ uu k x := by
  obtain ⟨a,b,c⟩ := ue0 F h; have := ff0 F h p; unfold uu; /-> a : 0 ≤ ue k 0;  b : 0 ≤ ue k 1;  c : 0 ≤ ue k 2;  this : 0 ≤ ff k x  ⊢ 0 ≤ ue k 0 + ue k 1 * x + ue k 2 * x ^ 2 + ff k x -/ positivity
lemma uu_mono {k} (h : k < 6) {x y} (p : 0 ≤ x) (l : x ≤ y) : uu k x ≤ uu k y := by
  obtain ⟨a,b,c⟩ := ue0 F h; have := ff_mono F h p l; unfold uu; /-> a : 0 ≤ ue k 0;  b : 0 ≤ ue k 1;  c : 0 ≤ ue k 2;  this : ff k x ≤ ff k y  ⊢ ue k 0 + ue k 1 * x + ue k 2 * x ^ 2 + ff k x ≤ ue k 0 + ue k 1 * y + ue k 2 * y ^ 2 + ff k y -/ gcongr
lemma ns0 {q} (h : q < 3) {l} (m : l ∈ Finset.range (nn q)) : 0 < ns q l := F.2.1 q h l (by simpa using m)
lemma approx {q} (h : q < 3) {x} (p : 0 ≤ x) : ((c2+x)^tj q*Ex q x-om x)^2 ≤ uu (2*q) x*uu (2*q+1) x := by
  obtain ⟨A,B,C⟩ := F.2.2.1 q h
  --> A : ∀ k < Numerics.tn q, ((c2 + grid c2 (Numerics.tr q) (k + 1)) ^ tj q * taylor q (grid c2 (Numerics.tr q) k) (grid c2 (Numerics.tr q) (k + 1))) ^ 2 ≤ uu (2 * q) (grid c2 (Numerics.tr q) k) * uu (2 * q + 1) (grid c2 (Numerics.tr q) k)
  --> B : c2 ≤ grid c2 (Numerics.tr q) (Numerics.tn q)
  --> C : 4 * ttail q (grid c2 (Numerics.tr q) (Numerics.tn q)) ^ 2 ≤ ue (2 * q) 0 * ue (2 * q + 1) 2 + ue (2 * q) 1 * ue (2 * q + 1) 1
  have c := c20; have c' := cl0
  --> c : 0 < c2;  c' : 0 < cl
  have h0 : 2*q < 6 := by omega
  have h1 : 2*q+1 < 6 := by omega
  rcases cover (grid c2 (Numerics.tr q)) (x := x) (by simpa [grid]) (Numerics.tn q) with l|⟨k,m,l,r⟩
  --> l : grid c2 (Numerics.tr q) (Numerics.tn q) ≤ x
  · generalize grid c2 _ _ = a at B C l
    --> a : ℝ;  B : c2 ≤ a
    --> C : 4 * ttail q a ^ 2 ≤ ue (2 * q) 0 * ue (2 * q + 1) 2 + ue (2 * q) 1 * ue (2 * q + 1) 1;  l : a ≤ x
    have a0 : 0 < a := by linarith
    have e : |Ex q x| ≤ |n0 q|+∑ l ∈ Finset.range (nn q), |nw q l| *gx (ns q l) a := by
      grw [Ex, abs_add_le, Finset.abs_sum_le_sum_abs]; gcongr with j m
      --> j : ℕ;  m : j ∈ Finset.range (nn q)  ⊢ |nw q j * gx (ns q j) x| ≤ |nw q j| * gx (ns q j) a
      grw [abs_mul, abs_of_nonneg (gx0 _ _), gx_le (ns0 F h m).le l]
    have t : |Ex q x/(c2+x)^(1-tj q)-cl/√(c2+x)| ≤ ttail q a := by
      rw [ttail, Nc]; grw [abs_sub, ← e, abs_div, abs_of_pos (a := _^_) (by positivity), abs_of_pos (a := cl/_) (by positivity)]; /-> ⊢ |Ex q x| / (c2 + x) ^ (1 - tj q) + cl / √(c2 + x) ≤ |Ex q x| / (c2 + a) ^ (1 - tj q) + cl / √(c2 + a) -/ gcongr
    have s : (c2+x)^tj q*Ex q x-om x = (c2+x)*(Ex q x/(c2+x)^(1-tj q)-cl/√(c2+x)) := by
      rw [om, ← Nc2, tj]; /-> ⊢ ((c2 + x) ^ if q = 0 then 1 else 0) * Ex q x - cl * √(c2 + x) = (c2 + x) * (Ex q x / (c2 + x) ^ (1 - if q = 0 then 1 else 0) - cl / √(c2 + x)) -/ split_ifs <;> simp only [Nat.sub_self, Nat.sub_zero] <;> field_simp <;> (have := mul_self_sqrt (show 0 ≤ c2+x by positivity); grind)
    obtain ⟨_,_,_⟩ := ue0 F h0; obtain ⟨_,_,_⟩ := ue0 F h1; have := ff0 F h0 p; have := ff0 F h1 p
    --> left✝³ : 0 ≤ ue (2 * q) 0;  left✝² : 0 ≤ ue (2 * q) 1;  right✝¹ : 0 ≤ ue (2 * q) 2
    --> left✝¹ : 0 ≤ ue (2 * q + 1) 0;  left✝ : 0 ≤ ue (2 * q + 1) 1;  right✝ : 0 ≤ ue (2 * q + 1) 2
    --> this✝ : 0 ≤ ff (2 * q) x;  this : 0 ≤ ff (2 * q + 1) x
    rw [s, mul_pow, ← sq_abs (_-_)]; grw [t, show c2+x ≤ 2*x by linarith]
    --> ⊢ (2 * x) ^ 2 * ttail q a ^ 2 ≤ uu (2 * q) x * uu (2 * q + 1) x
    refine le_trans (b := x^2*(ue (2*q) 0*ue (2*q+1) 2+ue (2*q) 1*ue (2*q+1) 1)) (by linear_combination x^2*C) ?_
    --> ⊢ x ^ 2 * (ue (2 * q) 0 * ue (2 * q + 1) 2 + ue (2 * q) 1 * ue (2 * q + 1) 1) ≤ uu (2 * q) x * uu (2 * q + 1) x
    unfold uu; generalize 2*q+1 = k at *; generalize 2*q = j at *; rw [← sub_nonneg]; ring_nf; positivity
  --> k : ℕ;  m : k < Numerics.tn q;  l : grid c2 (Numerics.tr q) k ≤ x
  --> r : x ≤ grid c2 (Numerics.tr q) (k + 1)
  · have g := grid0 c.le (Numerics.tr q) k
    --> g : 0 ≤ grid c2 (Numerics.tr q) k
    refine le_trans ?_ ((A k m).trans (mul_le_mul (uu_mono F h0 g l) (uu_mono F h1 g l) (uu0 F h1 g) (uu0 F h0 p)))
    --> ⊢ … ≤ ((c2 + grid c2 (Numerics.tr q) (k + 1)) ^ tj q * taylor q (grid c2 (Numerics.tr q) k) (grid c2 (Numerics.tr q) (k + 1))) ^ 2
    have s : (c2+x)^tj q*Ex q x-om x = (c2+x)^tj q*(Ex q x-dsq (tj q) 0 (c2+x)) := by simp [dsq, om, Nc, ← Nc2]; /-> ⊢ (c2 + x) ^ tj q * Ex q x - cl * √(c2 + x) = (c2 + x) ^ tj q * (Ex q x - cl * (√(c2 + x) / (c2 + x) ^ tj q)) -/ field_simp
    rw [s, mul_pow, mul_pow, ← sq_abs (_-_)]; grw [taylor_ok (F.2.1 q h) g ⟨l,r⟩]; /-> ⊢ ((c2 + x) ^ tj q) ^ 2 * … ^ 2 ≤ ((c2 + grid c2 (Numerics.tr q) (k + 1)) ^ tj q) ^ 2 * taylor q (grid c2 (Numerics.tr q) k) (grid c2 (Numerics.tr q) (k + 1)) ^ 2 -/ gcongr
lemma approx' {q} (h : q < 3) (p : Space) (a b : ℝ) : 2*((c2+‖p‖^2)^tj q*Ex q (‖p‖^2)-c2-T p)*a*b ≤ uu (2*q) (‖p‖^2)*a^2+uu (2*q+1) (‖p‖^2)*b^2 :=
  amgm (by rw [T, ← Nc2, sub_sub_sub_cancel_right]; exact approx F h (sq_nonneg _)) (uu0 F (by omega) (sq_nonneg _)) (uu0 F (by omega) (sq_nonneg _)) a b
lemma ffp {k} (h : k < 6) : Pol fun p : Space => ff k (‖p‖^2) := (Pol.const _).le (by unfold ff gx; fun_prop) fun p => (abs_of_nonneg (ff0 F h (sq_nonneg _))).trans_le (ff1 F h (sq_nonneg _))
lemma ktk (g) : Kin (tk g) := ⟨kT.p.sub ((Pol.const _).mul (ffp F (fam6 g))), fun x y e => by simp [tk,T,e]⟩
lemma fs1 : 1 ≤ fs := F.2.2.2.1.2.1
lemma tkT {g} (h : g ≠ 1) : tk g = T := by ext; /-> x✝ : Space  ⊢ tk g x✝ = T x✝ -/ simp [tk, fam, h, ff, F.2.2.2.1.1]
lemma cnt_ok {g} (h : g < 2) : Cnt (tk g) (rho g) := by
  obtain ⟨P,A,B⟩ := F.2.2.2.2.2.2.2.1 g h
  --> P : ∀ a < 3, 0 < cp g a
  --> A : ∀ k < Numerics.cn, cnt g (grid 300 Numerics.cr k) (grid 300 Numerics.cr (k + 1)) ≤ 0
  --> B : 26 * (cp g 0 / 6 + cp g 2 * (1 / (6 * cp g 0) + 4 * cp g 1) + 1 / cp g 1) + rho g + fs * ∑ j ∈ Finset.range (nf (fam g)), fc (fam g) j 0 + c2 ≤ 85 * √(grid 300 Numerics.cr Numerics.cn)
  have k := P 0 (by omega); have e := P 1 (by omega); have d := P 2 (by omega); have f : 0 ≤ fs := by linarith [fs1 F]
  --> k : 0 < cp g 0;  e : 0 < cp g 1;  d : 0 < cp g 2
  refine count (ktk F g).p.wt k e d fun p => ?_
  --> p : Space
  --> ⊢ 26 * ((cp g 2 / (cp g 2 + ‖p‖ ^ 2)) ^ 2 * ((‖p‖ ^ 2 + cp g 0 ^ 2) / (6 * cp g 0) + 4 * cp g 1 * ‖p‖ ^ 2) + (1 - cp g 2 / (cp g 2 + ‖p‖ ^ 2)) ^ 2 * (1 / cp g 1 + 2 * ‖p‖)) + rho g ≤ tk g p
  rw [show 2*‖p‖ = 2*√(‖p‖^2) by simp, tk, T, om, ← Nc2]
  --> ⊢ 26 * (… + … * (1 / cp g 1 + 2 * √(‖p‖ ^ 2))) + rho g ≤ cl * √(c2 + ‖p‖ ^ 2) - c2 - fs * ff (fam g) (‖p‖ ^ 2)
  have x0 := sq_nonneg ‖p‖; generalize ‖p‖^2 = x at *
  --> x : ℝ;  x0 : 0 ≤ x
  --> ⊢ 26 * ((cp g 2 / (cp g 2 + x)) ^ 2 * ((x + cp g 0 ^ 2) / (6 * cp g 0) + 4 * cp g 1 * x) + (1 - cp g 2 / (cp g 2 + x)) ^ 2 * (1 / cp g 1 + 2 * √x)) + rho g ≤ cl * √(c2 + x) - c2 - fs * ff (fam g) x
  have m : cp g 2/(cp g 2+x) ≤ 1 := div_le_one_of_le₀ (by linarith) (by positivity)
  have m' := sub_nonneg.2 m; have c := cl0
  --> m' : 0 ≤ 1 - cp g 2 / (cp g 2 + x);  c : 0 < cl
  rcases cover (grid 300 Numerics.cr) (x := x) (by simpa [grid]) Numerics.cn with l|⟨j,n,l,r⟩
  --> l : grid 300 Numerics.cr Numerics.cn ≤ x
  · have a : cp g 2/(cp g 2+x)*((x+cp g 0^2)/(6*cp g 0)+4*cp g 1*x) ≤ cp g 0/6+cp g 2*(1/(6*cp g 0)+4*cp g 1) := by
      field_simp; rw [← sub_nonneg]; ring_nf; /-> ⊢ 0 ≤ cp g 2 ^ 2 + cp g 2 ^ 2 * cp g 0 * cp g 1 * 24 + x * cp g 0 ^ 2 -/ positivity
    have b : (1-cp g 2/(cp g 2+x))^2 ≤ 1 := pow_le_one₀ m' (by simp; /-> ⊢ 0 ≤ cp g 2 / (cp g 2 + x) -/ positivity)
    grw [b, sq_le (by positivity) m, a, ff1 F (fam6 g) x0, cl]
    --> ⊢ 26 * (cp g 0 / 6 + cp g 2 * (1 / (6 * cp g 0) + 4 * cp g 1) + 1 * (1 / cp g 1 + 2 * √x)) + rho g ≤ 137.036 * √(c2 + x) - c2 - fs * ∑ j ∈ Finset.range (nf (fam g)), fc (fam g) j 0
    linarith [sqrt_le_sqrt l, sqrt_le_sqrt (show x ≤ c2+x by linarith [c20]), sqrt_nonneg x]
  --> j : ℕ;  n : j < Numerics.cn;  l : grid 300 Numerics.cr j ≤ x;  r : x ≤ grid 300 Numerics.cr (j + 1)
  · have g0 := grid0 (a := 300) (by norm_num) Numerics.cr j
    --> g0 : 0 ≤ grid 300 Numerics.cr j
    have A := A j n; generalize grid 300 _ j = a at *; generalize grid 300 _ (j+1) = b at *
    --> a : ℝ;  l : a ≤ x;  g0 : 0 ≤ a;  b : ℝ;  r : x ≤ b;  A : cnt g a b ≤ 0
    have b0 : 0 ≤ b := by linarith
    have := ff_mono F (fam6 g) x0 r
    --> this : ff (fam g) x ≤ ff (fam g) b
    have : cnt g x x ≤ cnt g a b := by simp only [cnt, Nc]; /-> ⊢ 26 * ((cp g 2 / (cp g 2 + x)) ^ 2 * ((x + cp g 0 ^ 2) / (6 * cp g 0) + 4 * cp g 1 * x) + (1 - cp g 2 / (cp g 2 + x)) ^ 2 * (1 / cp g 1 + 2 * √x)) + rho g + fs * ff (fam g) x - (cl * √(c2 + x) - c2) ≤ 26 * ((cp g 2 / (cp g 2 + a)) ^ 2 * ((b + cp g 0 ^ 2) / (6 * cp g 0) + 4 * cp g 1 * b) + (1 - cp g 2 / (cp g 2 + b)) ^ 2 * (1 / cp g 1 + 2 * √b)) + rho g + fs * ff (fam g) b - (cl * √(c2 + a) - c2) -/ gcongr
    rw [cnt, Nc] at this; /-> this : 26 * ((cp g 2 / (cp g 2 + x)) ^ 2 * ((x + cp g 0 ^ 2) / (6 * cp g 0) + 4 * cp g 1 * x) + (1 - cp g 2 / (cp g 2 + x)) ^ 2 * (1 / cp g 1 + 2 * √x)) + rho g + fs * ff (fam g) x - (cl * √(c2 + x) - c2) ≤ cnt g a b -/ linarith
lemma Kk_ok (p : X 3) (a b : ℝ) : 2*a*b ≤ (mus 2+(fs-1)*∑ i, ff 4 (‖p i‖^2))*a^2+Kk p*b^2 := by
  obtain ⟨⟨M,-⟩,⟨P,z,Q⟩,A,-⟩ := F.2.2.2.2.2.2.2.2.2.2
  --> M : ∀ k < 3, 0 < mus k;  P : ∀ m < nk, 0 ≤ kt m ∧ 0 ≤ kw m;  z : kx 0 = 0;  Q : ∀ i < kn + 1, 0 ≤ kx i
  --> A : ∀ i < kn + 1, ∀ j < kn + 1, ∀ k < kn + 1, 1 ≤ (kf i + kf j + kf k) * ∑ m ∈ Finset.range nk, kw m * (ke m i * ke m j * ke m k)
  have M := M 2 (by omega); have f := sub_nonneg.2 (fs1 F)
  --> M : 0 < mus 2;  f : 0 ≤ fs - 1
  have c (y : Space) : ∃ i < kn+1, kf i ≤ mus 2/3+(fs-1)*ff 4 (‖y‖^2) ∧ ∀ m < nk, 0 ≤ ke m i ∧ ke m i ≤ g1 (kt m) y := by
    rcases cover kx (x := ‖y‖^2) (by simp [z]) kn with l|⟨j,n,l,r⟩
    --> l : kx kn ≤ ‖y‖ ^ 2
    · refine ⟨kn, by omega, by grw [kf, ff_mono F (by omega) (Q _ (by omega)) l], fun m _ => ?_⟩
      --> m : ℕ;  x✝ : m < nk  ⊢ 0 ≤ ke m kn ∧ ke m kn ≤ g1 (kt m) y
      rw [ke, if_neg (by omega)]; /-> ⊢ 0 ≤ ↑(if kt m = 0 then 1 else 0) ∧ ↑(if kt m = 0 then 1 else 0) ≤ g1 (kt m) y -/ split_ifs with h <;> simp [g1, h, exp_nonneg]
    --> j : ℕ;  n : j < kn;  l : kx j ≤ ‖y‖ ^ 2;  r : ‖y‖ ^ 2 ≤ kx (j + 1)
    · refine ⟨j, by omega, by grw [kf, ff_mono F (by omega) (Q _ (by omega)) l], fun m h => ?_⟩
      --> m : ℕ;  h : m < nk  ⊢ 0 ≤ ke m j ∧ ke m j ≤ g1 (kt m) y
      rw [ke, if_pos n]; /-> ⊢ 0 ≤ gx (kt m) (kx (j + 1)) ∧ gx (kt m) (kx (j + 1)) ≤ g1 (kt m) y -/ exact ⟨gx0 _ _, gx_le (P m h).1 r⟩
  choose i l u v using c
  --> i : Space → ℕ;  l : ∀ (y : Space), i y < kn + 1
  --> u : ∀ (y : Space), kf (i y) ≤ mus 2 / 3 + (fs - 1) * ff 4 (‖y‖ ^ 2)
  --> v : ∀ (y : Space), ∀ m < nk, 0 ≤ ke m (i y) ∧ ke m (i y) ≤ g1 (kt m) y
  have w : 0 ≤ mus 2+(fs-1)*∑ i, ff 4 (‖p i‖^2) := add_nonneg M.le (mul_nonneg f (Finset.sum_nonneg fun _ _ => ff0 F (by omega) (sq_nonneg _)))
  have k : 1 ≤ (mus 2+(fs-1)*∑ i, ff 4 (‖p i‖^2))*Kk p := by
    refine (A _ (l (p 0)) _ (l (p 1)) _ (l (p 2))).trans (mul_le_mul (by grw [u,u,u, Fin.sum_univ_three]; linarith) (Finset.sum_le_sum ?_) (Finset.sum_nonneg ?_) w)
    --> ⊢ ∀ i_1 ∈ Finset.range nk, kw i_1 * (ke i_1 (i (p 0)) * ke i_1 (i (p 1)) * ke i_1 (i (p 2))) ≤ kw i_1 * (g1 (kt i_1) (p 0) * g1 (kt i_1) (p 1) * g1 (kt i_1) (p 2))
    all_goals intro m h; rw [Finset.mem_range] at h; have := (P m h).2; obtain ⟨_,_⟩ := v (p 0) m h; obtain ⟨_,_⟩ := v (p 1) m h; obtain ⟨_,_⟩ := v (p 2) m h
    --> m : ℕ;  h : m < nk;  this : 0 ≤ kw m;  left✝² : 0 ≤ ke m (i (p 0))
    --> right✝² : ke m (i (p 0)) ≤ g1 (kt m) (p 0);  left✝¹ : 0 ≤ ke m (i (p 1))
    --> right✝¹ : ke m (i (p 1)) ≤ g1 (kt m) (p 1);  left✝ : 0 ≤ ke m (i (p 2))
    --> right✝ : ke m (i (p 2)) ≤ g1 (kt m) (p 2)
    --> ⊢ kw m * (ke m (i (p 0)) * ke m (i (p 1)) * ke m (i (p 2))) ≤ kw m * (g1 (kt m) (p 0) * g1 (kt m) (p 1) * g1 (kt m) (p 2))
    · unfold g1 at *; /-> v : ∀ (y : Space), ∀ m < nk, 0 ≤ ke m (i y) ∧ ke m (i y) ≤ rexp (-(kt m / 2) * ‖y‖ ^ 2);  right✝² : ke m (i (p 0)) ≤ rexp (-(kt m / 2) * ‖p 0‖ ^ 2);  right✝¹ : ke m (i (p 1)) ≤ rexp (-(kt m / 2) * ‖p 1‖ ^ 2);  right✝ : ke m (i (p 2)) ≤ rexp (-(kt m / 2) * ‖p 2‖ ^ 2)  ⊢ … ≤ kw m * (rexp (-(kt m / 2) * ‖p 0‖ ^ 2) * rexp (-(kt m / 2) * ‖p 1‖ ^ 2) * rexp (-(kt m / 2) * ‖p 2‖ ^ 2)) -/ gcongr
    --> m : ℕ;  h : m < nk;  this : 0 ≤ kw m;  left✝² : 0 ≤ ke m (i (p 0))
    --> right✝² : ke m (i (p 0)) ≤ g1 (kt m) (p 0);  left✝¹ : 0 ≤ ke m (i (p 1))
    --> right✝¹ : ke m (i (p 1)) ≤ g1 (kt m) (p 1);  left✝ : 0 ≤ ke m (i (p 2))
    --> right✝ : ke m (i (p 2)) ≤ g1 (kt m) (p 2)
    --> ⊢ 0 ≤ kw m * (ke m (i (p 0)) * ke m (i (p 1)) * ke m (i (p 2)))
    · positivity
  simpa using amgm (d := 1) (by simpa using k) w (pos_of_mul_pos_right (by linarith) w).le a b
end
end FileF
section FileG
open Numerics (nf fc ue ff uu nn ns nw n0 tj gx c2 fs fam rho mus no ea raw oe dl dn rs nr c0 co px pm mo mf mff mt1 jj j1 lev kap nu vb RR QQ th)
lemma ssum {E : Type} [NormedAddCommGroup E] [NormedSpace ℝ E] (s : Finset ℕ) (f : ℕ → S E) (x : E) : (∑ i ∈ s, f i) x = ∑ i ∈ s, f i x := by simp
lemma tri (n) (u v : ℕ → ℝ) : (∑ i ∈ Finset.range n, u i)*∑ i ∈ Finset.range n, v i = ∑ i ∈ Finset.range n, ∑ j ∈ Finset.range (i+1), dn i j (u i*v j) (u j*v i) := by
  induction n with
  --> ⊢ (∑ i ∈ Finset.range 0, u i) * ∑ i ∈ Finset.range 0, v i = ∑ i ∈ Finset.range 0, …
  | zero => simp
  | succ n h =>
    --> h : (∑ i ∈ Finset.range n, u i) * ∑ i ∈ Finset.range n, v i = ∑ i ∈ Finset.range n, ∑ j ∈ Finset.range (i + 1), dn i j (u i * v j) (u j * v i)
    --> ⊢ (∑ i ∈ Finset.range (n + 1), u i) * ∑ i ∈ Finset.range (n + 1), v i = ∑ i ∈ Finset.range (n + 1), …
    rw [Finset.sum_range_succ (fun i => ∑ j ∈ Finset.range (i+1), _), ← h]; simp only [Finset.sum_range_succ]
    --> ⊢ (∑ i ∈ Finset.range n, u i + u n) * (∑ i ∈ Finset.range n, v i + v n) = (∑ i ∈ Finset.range n, u i) * ∑ i ∈ Finset.range n, v i + (∑ j ∈ Finset.range n, dn n j (u n * v j) (u j * v n) + dn n n (u n * v n) (u n * v n))
    rw [Finset.sum_congr rfl (f := fun j => dn n j (u n*v j) (u j*v n)) fun j m => if_neg (Finset.mem_range.1 m).ne]
    --> ⊢ … = … + (∑ j ∈ Finset.range n, (u n * v j + u j * v n) + dn n n (u n * v n) (u n * v n))
    simp [dn, Finset.sum_add_distrib, ← Finset.mul_sum, ← Finset.sum_mul]; /-> ⊢ … = … + (u n * ∑ i ∈ Finset.range n, v i + (∑ i ∈ Finset.range n, u i) * v n + u n * v n) -/ ring
lemma HI.tri {α : Type} [MeasureSpace α] {n} {w : α → ℝ} {u : ℕ → α → ℝ} {m : ℕ → ℕ → ℝ} (h : ∀ i < n, ∀ j < n, HI (fun x => w x*(u i x*u j x)) (m i j)) (c d : ℕ → ℝ) :
    HI (fun x => w x*((∑ i ∈ Finset.range n, c i*u i x)*∑ i ∈ Finset.range n, d i*u i x)) (∑ i ∈ Finset.range n, ∑ j ∈ Finset.range (i+1), dn i j (c i*d j) (c j*d i)*m i j) :=
  (HI.sum fun i a => HI.sum fun j b => (h i (by simpa using a) j (by simp at a b; omega)).mul _).cg (fun x => by
    --> ⊢ ∑ i ∈ Finset.range n, ∑ i_1 ∈ Finset.range (i + 1), dn i i_1 (c i * d i_1) (c i_1 * d i) * (w x * (u i x * u i_1 x)) = w x * ((∑ i ∈ Finset.range n, c i * u i x) * ∑ i ∈ Finset.range n, d i * u i x)
    rw [Fe.tri]; simp only [Finset.mul_sum]; congr! 2; unfold dn; split_ifs <;> ring) (Eq.refl (∑ i ∈ Finset.range n, ∑ j ∈ Finset.range (i+1), dn i j (c i*d j) (c j*d i)*m i j))
lemma HI.ff (F : Facts) {k} (l : k < 6) {α : Type} [MeasureSpace α] {w : α → ℝ} {y : α → Space} {m0} {m : ℝ → ℝ} (h0 : HI w m0) (h : ∀ s, 0 ≤ s → HI (fun x => g1 s (y x)*w x) (m s)) :
    HI (fun x => ff k (‖y x‖^2)*w x) (∑ j ∈ Finset.range (nf k), fc k j 0*(m0-m (fc k j 1)-m (fc k j 2)+m (fc k j 1+fc k j 2))) := by
  simp only [Numerics.ff, Finset.sum_mul]; refine HI.sum fun j q => ?_
  --> j : ℕ;  q : j ∈ Finset.range (nf k)
  --> ⊢ HI (fun x => fc k j 0 * ((1 - gx (fc k j 1) (‖y x‖ ^ 2)) * (1 - gx (fc k j 2) (‖y x‖ ^ 2))) * w x) (fc k j 0 * …)
  obtain ⟨_,a,b⟩ := fc0 F l q
  --> left✝ : 0 ≤ fc k j 0;  a : 0 ≤ fc k j 1;  b : 0 ≤ fc k j 2
  exact ((((h0.sub (h _ a)).sub (h _ b)).add (h _ (add_nonneg a b))).mul _).cg (fun x => by simp only [gx_g1, g1_add]; ring) rfl
abbrev Op := Option (Fin 3)
def pf : Op → Space → ℝ | none, _ => 1 | some k, x => x k
def ol : Op → ℕ | none => 0 | some _ => 1
def bs : Op → ℝ → S1 | none, a => gs a | some k, a => (-1/a) • pd k (gs a)
lemma bs_ap {a} (h : 0 < a) (o x) : bs o a x = pf o x*g1 a x := by
  rcases o with _|k; /-> ⊢ (bs none a) x = pf none x * g1 a x -/ simp [bs, pf, gs_ap h]
  --> k : Fin 3  ⊢ (bs (some k) a) x = pf (some k) x * g1 a x
  have d := lds' k (gs a) x; simp only [HasLineDerivAt, gs_ap h, g1] at d
  --> d : HasDerivAt (fun t => rexp (-(a / 2) * ‖x + t • ev k‖ ^ 2)) (((pd k) (gs a)) x) 0
  have := d.unique (((((hasDerivAt_id' (0:ℝ)).smul_const (ev k)).const_add x).norm_sq).const_mul _).exp
  --> this : ((pd k) (gs a)) x = rexp (-(a / 2) * ‖x + 0 • ev k‖ ^ 2) * (-(a / 2) * (2 * ⟪x + 0 • ev k, 1 • ev k⟫))
  simp [bs, pf, this, g1]; /-> ⊢ -(-1 / a * (rexp (-(a / 2 * ‖x‖ ^ 2)) * (a / 2 * (2 * x.ofLp k)))) = x.ofLp k * rexp (-(a / 2 * ‖x‖ ^ 2)) -/ field_simp
lemma H_bs {a} (h : 0 < a) (o) : H (bs o a) = (pw a/a^ol o) • bs o (1/a) := by
  ext p; rw [SchwartzMap.smul_apply, bs_ap (one_div_pos.2 h)]
  --> p : Space  ⊢ (H (bs o a)) p = (pw a / a ^ ol o) • (pf o p * g1 (1 / a) p)
  rcases o with _|k <;> simp [bs, pf, ol, H_pd, H_gs h, g1]; /-> k : Fin 3  ⊢ -(-1 / a * (p.ofLp k * (pw a * rexp (-(a⁻¹ / 2 * ‖p‖ ^ 2))))) = pw a / a * (p.ofLp k * rexp (-(a⁻¹ / 2 * ‖p‖ ^ 2))) -/ ring
def Os (o : Op) (n : ℕ) (e c : ℕ → ℝ) : S1 := ∑ i ∈ Finset.range n, c i • bs o (e i)
lemma Os_ap {n e} (h : ∀ i < n, 0 < e i) (o c x) : Os o n e c x = pf o x*∑ i ∈ Finset.range n, c i*g1 (e i) x := by
  simp only [Os, ssum, Finset.mul_sum]; refine Finset.sum_congr rfl fun i m => ?_; simp [bs_ap (h i (by simpa using m))]; /-> i : ℕ;  m : i ∈ Finset.range n  ⊢ c i * (pf o x * g1 (e i) x) = pf o x * (c i * g1 (e i) x) -/ ring
lemma H_Os {n e} (h : ∀ i < n, 0 < e i) (o c) : H (Os o n e c) = Os o n (fun i => 1/e i) fun i => c i*(pw (e i)/e i^ol o) := by
  simp only [Os, map_sum]; refine Finset.sum_congr rfl fun i m => ?_; /-> i : ℕ;  m : i ∈ Finset.range n  ⊢ H (c i • bs o (e i)) = (c i * (pw (e i) / e i ^ ol o)) • bs o (1 / e i) -/ rw [map_smul, H_bs (h i (by simpa using m)), smul_smul]
def Mo (o : Op) (w : Space → ℝ) (M : ℝ → ℝ) := ∀ a, 0 < a → HI (fun x => w x*(pf o x^2*g1 a x)) (M a)
lemma Mo.os {o w M} (m : Mo o w M) {n e} (h : ∀ i < n, 0 < e i) (c d) : HI (fun x => w x*(Os o n e c x*Os o n e d x)) (∑ i ∈ Finset.range n, ∑ j ∈ Finset.range (i+1), dn i j (c i*d j) (c j*d i)*M (e i+e j)) :=
  (HI.tri (w := fun x => w x*pf o x^2) (u := fun i => g1 (e i)) (m := fun i j => M (e i+e j)) (fun i a j b => (m _ (add_pos (h i a) (h j b))).cg (fun x => by rw [g1_add]; ring) rfl) c d).cg (fun x => by simp only [Os_ap h]; ring) rfl
lemma Nml (l k a) : Numerics.ml l k a = mom (k+2*l) a/3^l := by
  rw [Numerics.ml]; push_cast; congr 1; generalize k+2*l = n
  --> n : ℕ  ⊢ Numerics.mom n a = mom n a
  induction n using Nat.twoStepInduction <;> rw [Numerics.mom] <;> simp [mom, Nsp, *]
lemma Rad.mo {w k} (r : Rad w k) (o) : Mo o w (Numerics.ml (ol o) k) := fun a h => by
  --> ⊢ HI (fun x => w x * (pf o x ^ 2 * g1 a x)) (Numerics.ml (ol o) k a)
  rw [Nml]; rcases o with _|j; /-> ⊢ HI (fun x => w x * (pf none x ^ 2 * g1 a x)) (mom (k + 2 * ol none) a / 3 ^ ol none) -/ simpa [pf,ol] using r.hi h
  --> j : Fin 3
  --> ⊢ HI (fun x => w x * (pf (some j) x ^ 2 * g1 a x)) (mom (k + 2 * ol (some j)) a / 3 ^ ol (some j))
  have i : HI (fun x : Space => ‖x‖^k*ir x^2*x j^2*g1 a x) _ := ⟨by simpa only [gs_ap h] using ((Wt.mul' (Pol.norm.pow k) ir2w).mul ((cpol j).pow 2)).int (sdec (gs a)), rfl⟩
  --> i : HI (fun x => ‖x‖ ^ k * ir x ^ 2 * x.ofLp j ^ 2 * g1 a x) (∫ (x : Space), (fun x => ‖x‖ ^ k * ir x ^ 2 * x.ofLp j ^ 2 * g1 a x) x)
  generalize (∫ x : Space, ‖x‖^k*ir x^2*x j^2*g1 a x) = v at i
  --> v : ℝ;  i : HI (fun x => ‖x‖ ^ k * ir x ^ 2 * x.ofLp j ^ 2 * g1 a x) v
  have q (l) : HI (fun x : Space => ‖x‖^k*ir x^2*x l^2*g1 a x) v := by
    obtain ⟨e,p⟩ : ∃ e : Space ≃ₗᵢ[ℝ] Space, ∀ x i, e x i = x (Equiv.swap j l i) := ⟨.piLpCongrLeft 2 ℝ ℝ (Equiv.swap j l), fun _ _ => rfl⟩
    exact (i.inv e.toContinuousLinearEquiv fun x => by ext; simp [p]).cg (by simp [p,ir,g1]) rfl
  have := (hmom h (k+2)).eq (HI.fs q) fun x => by rw [pow_add, nsq]; simp only [Fin.sum_univ_three]; /-> x : Space  ⊢ ‖x‖ ^ k * (x.ofLp 0 ^ 2 + x.ofLp 1 ^ 2 + x.ofLp 2 ^ 2) * ir x ^ 2 * g1 a x = ‖x‖ ^ k * ir x ^ 2 * x.ofLp 0 ^ 2 * g1 a x + ‖x‖ ^ k * ir x ^ 2 * x.ofLp 1 ^ 2 * g1 a x + ‖x‖ ^ k * ir x ^ 2 * x.ofLp 2 ^ 2 * g1 a x -/ ring
  --> this : mom (k + 2) a = ∑ i, v
  exact (i.cg (fun _ => rfl) (by simp [ol,this])).ae (ae0.mono fun x n => by rw [r x n, pf]; /-> x : Space;  n : x ≠ 0  ⊢ w x * x.ofLp j ^ 2 * g1 a x = w x * (x.ofLp j ^ 2 * g1 a x) -/ ring)
lemma mo1 (o) : Mo o (fun _ => 1) (Numerics.ml (ol o) 2) := (radn 0).mo o
lemma Os_rf {n e} (h : ∀ i < n, 0 < e i) (o c k x) : Os o n e c (rf1 k x) = (if o = some k then -1 else 1)*Os o n e c x := by
  simp only [Os_ap h, g1, LinearIsometryEquiv.norm_map]; /-> ⊢ pf o ((rf1 k) x) * ∑ x_1 ∈ Finset.range n, c x_1 * rexp (-(e x_1 / 2) * ‖x‖ ^ 2) = (if o = some k then -1 else 1) * (pf o x * ∑ i ∈ Finset.range n, c i * rexp (-(e i / 2) * ‖x‖ ^ 2)) -/ rcases o with _|j <;> simp [pf, rf1_ap]
lemma HI.odd {u : Space → ℝ} {a} (h : HI u a) (k) (e : ∀ x, u (rf1 k x) = -u x) : a = 0 := by
  linarith [(h.inv (rf1 k).toContinuousLinearEquiv (rf1i k)).eq (h.mul (-1)) (by simpa using e)]
def Ob (o : Op) (g t m : ℕ) := Os o (no g) (ea g) (co g t m)
def oa (g m : ℕ) := Ob none g 0 m
def fi (g : ℕ) : Fin 5 → S1 := fun i => Ob (![none,none,some 0,some 1,some 2] i) g 0 (min i.1 2)
lemma fi_p (g) (j : Fin 3) : fi g j.succ.succ = Ob (some j) g 0 2 := by fin_cases j <;> rfl
lemma cs' {g : S1} {a b} {u v : Space → ℝ} (k : HI v b) (h : HI (fun x => g x*u x) a) (l : ∀ x, u x^2 ≤ v x) : |a| ≤ √b*nm g := by
  have := discrim_le_zero (a := ip g g) (b := 2*a) (c := b) fun t => by
    --> t : ℝ  ⊢ 0 ≤ (ip g) g * (t * t) + 2 * a * t + b
    have := ((((hI g g).mul (t*t)).add (h.mul (2*t))).add k).pos fun x => by linarith [sq_nonneg (t*g x+u x), l x]
    --> this : 0 ≤ t * t * (ip g) g + 2 * t * a + b
    linarith
  --> this : discrim ((ip g) g) (2 * a) b ≤ 0
  rw [nm, ← sqrt_mul' _ (ip_pos g)]; apply abs_le_sqrt; unfold discrim at this; /-> this : (2 * a) ^ 2 - 4 * (ip g) g * b ≤ 0  ⊢ a ^ 2 ≤ b * (ip g) g -/ linarith
lemma g2 {a b : ℝ} (p : 0 < a) (q : 0 < b) : HI (fun x : X 2 => W2 ir x*(g1 a (x 0)*g1 b (x 1))) (pw a*pw b*(2*sp^5)/√(1/a+1/b)) ∧
    HI (fun x : X 2 => W2 (fun x => ir x^2) x*(g1 a (x 0)*g1 b (x 1))) (pw a*pw b*sp^6/(1/a+1/b)) := by
  have h : (Matrix.diagonal ![a,b]).PosDef := .diagonal (by simp [p,q])
  have z : (![1,-1] : Fin 2 → ℝ) ≠ 0 := by simp
  have e : bq (Matrix.diagonal ![a,b])⁻¹ ![1,-1] ![1,-1] = 1/a+1/b := by
    rw [Matrix.inv_eq_right_inv (B := .diagonal ![1/a,1/b]) (by ext i j; fin_cases i <;> fin_cases j <;> simp [p.ne',q.ne'])]; /-> ⊢ bq (Matrix.diagonal ![1 / a, 1 / b]) ![1, -1] ![1, -1] = 1 / a + 1 / b -/ simp [bq_eq]
  have := sp_pos
  --> this : 0 < sp
  constructor
  --> ⊢ HI (fun x => W2 ir x * (g1 a (x 0) * g1 b (x 1))) (pw a * pw b * (2 * sp ^ 5) / √(1 / a + 1 / b))
  · exact (G_ir h z).cg (by simp [G_diag, lw, W2, sub_eq_add_neg]) (by rw [e]; simp [Z, pw_mul p.le]; /-> ⊢ sp ^ 6 * (pw a * pw b) * (2 / sp / √(a⁻¹ + b⁻¹)) = pw a * pw b * (2 * sp ^ 5) / √(a⁻¹ + b⁻¹) -/ field_simp)
  --> ⊢ HI (fun x => W2 (fun x => ir x ^ 2) x * (g1 a (x 0) * g1 b (x 1))) (pw a * pw b * sp ^ 6 / (1 / a + 1 / b))
  · exact (G_ir2 h z).cg (by simp [G_diag, lw, W2, sub_eq_add_neg]) (by rw [e]; simp [Z, pw_mul p.le]; /-> ⊢ sp ^ 6 * (pw a * pw b) * (a⁻¹ + b⁻¹)⁻¹ = pw a * pw b * sp ^ 6 / (a⁻¹ + b⁻¹) -/ ring)
lemma R2 {u v : Space → ℝ} {a b c d} {e f : Fin 3 → ℝ} (A : HI u a) (B : HI v b) (C : HI (fun x => ‖x‖^2*u x) c) (D : HI (fun x => ‖x‖^2*v x) d)
    (E : ∀ j, HI (fun x : Space => x j*u x) (e j)) (F : ∀ j, HI (fun x : Space => x j*v x) (f j)) : HI (fun x : X 2 => ‖x 0-x 1‖^2*(u (x 0)*v (x 1))) (c*b+a*d-2*∑ j, e j*f j) :=
  (((C.p2 B).add (A.p2 D)).sub ((HI.fs fun j => (E j).p2 (F j)).mul 2)).cg (fun x => by simp [nsq, Fin.sum_univ_three]; ring) rfl
section
variable (F : Facts)
include F
lemma Mo.ff {o w M} (m : Mo o w M) {k} (l : k < 6) : Mo o (fun x => ff k (‖x‖^2)*w x) fun a => ∑ j ∈ Finset.range (nf k), fc k j 0*(M a-M (a+fc k j 1)-M (a+fc k j 2)+M (a+(fc k j 1+fc k j 2))) := fun a h =>
  (HI.ff F l (y := fun x => x) (m := fun s => M (a+s)) (m a h) fun s p => (m (a+s) (by linarith)).cg (fun x => by rw [g1_add]; ring) rfl).cg (fun x => by ring) rfl
lemma mouu (o) {k} (l : k < 6) : Mo o (fun x => uu k (‖x‖^2)) (Numerics.mu k (ol o)) := fun a h =>
  (((((mo1 o a h).mul (ue k 0)).add (((radn 2).mo o a h).mul (ue k 1))).add (((radn 4).mo o a h).mul (ue k 2))).add ((mo1 o).ff F l a h)).cg (fun x => by simp only [uu]; ring) rfl
lemma moT (o g) : Mo o (fun x => (c2+‖x‖^2)*Ex 0 (‖x‖^2)) (mo g 6 (ol o)) := fun a h => by
  --> ⊢ HI (fun x => (fun x => (c2 + ‖x‖ ^ 2) * Ex 0 (‖x‖ ^ 2)) x * (pf o x ^ 2 * g1 a x)) (mo g 6 (ol o) a)
  simp only [mo, Ex, n0, Nat.reduceEqDiff, reduceIte, zero_add, Finset.mul_sum, Finset.sum_mul]
  --> ⊢ HI (fun x => ∑ i ∈ Finset.range (nn 0), (c2 + ‖x‖ ^ 2) * (nw 0 i * gx (ns 0 i) (‖x‖ ^ 2)) * (pf o x ^ 2 * g1 a x)) (∑ i ∈ Finset.range (nn 0), Numerics.sp ^ 3 * (nw 0 i * mt1 (ol o) (a + ns 0 i)))
  refine HI.sum fun l m => ?_
  --> l : ℕ;  m : l ∈ Finset.range (nn 0)
  --> ⊢ HI (fun x => (c2 + ‖x‖ ^ 2) * (nw 0 l * gx (ns 0 l) (‖x‖ ^ 2)) * (pf o x ^ 2 * g1 a x)) (Numerics.sp ^ 3 * (nw 0 l * mt1 (ol o) (a + ns 0 l)))
  have b := add_pos h (ns0 F (by omega) m)
  --> b : 0 < a + ns 0 l
  refine ((((mo1 o _ b).mul c2).add ((radn 2).mo o _ b)).mul (nw 0 l)).cg (fun x => by rw [gx_g1, g1_add]; ring) ?_
  --> ⊢ nw 0 l * (c2 * Numerics.ml (ol o) 2 (a + ns 0 l) + Numerics.ml (ol o) (2 + 2) (a + ns 0 l)) = Numerics.sp ^ 3 * (nw 0 l * mt1 (ol o) (a + ns 0 l))
  generalize a+ns 0 l = z at b
  --> z : ℝ;  b : 0 < z
  --> ⊢ nw 0 l * (c2 * Numerics.ml (ol o) 2 z + Numerics.ml (ol o) (2 + 2) z) = Numerics.sp ^ 3 * (nw 0 l * mt1 (ol o) z)
  cases o <;> simp [Nml, ol, mom, mt1, Nsp] <;> field_simp <;> ring
variable {g : ℕ} (h : g < 5)
include h
lemma ea0 : ∀ i < no g, 0 < ea g i := F.2.2.2.2.1.1 g h
lemma hpx {w k} (r : Rad w k) (o s u t v) : HI (fun x => w x*(Ob o g s u x*Ob o g t v x)) (px g s u t v (ol o) k) := (r.mo o).os (ea0 F h) _ _
lemma hpm {w o} (k) (r : Mo o w (mo g k (ol o))) (m s t) : HI (fun x => w x*(H (Ob o g s m) x*H (Ob o g t m) x)) (pm g m s t (ol o) k) := by
  simp only [Ob, H_Os (ea0 F h)]; /-> ⊢ HI (fun x => w x * ((Os o (no g) (fun i => 1 / ea g i) fun i => co g s m i * (pw (ea g i) / ea g i ^ ol o)) x * (Os o (no g) (fun i => 1 / ea g i) fun i => co g t m i * (pw (ea g i) / ea g i ^ ol o)) x)) (pm g m s t (ol o) k) -/ exact r.os (fun i l => one_div_pos.2 (ea0 F h i l)) _ _
lemma res_ok (o m) (l : Numerics.res g m (ol o) ≤ dl g) : Res (tk g) (Ob o g 0 m) (oe g m) (dl g) := fun u => by
  --> ⊢ |((h1 (tk g)) u) (Ob o g 0 m) - oe g m * (ip u) (Ob o g 0 m)| ≤ dl g * nm u
  have e0 := hpm F h 0 (mo1 o) m
  --> e0 : ∀ (s t : ℕ), HI (fun x => 1 * ((H (Ob o g s m)) x * (H (Ob o g t m)) x)) (pm g m s t (ol o) 0)
  have f := (mo1 o).ff F (fam6 g)
  --> f : Mo o (fun x => ff (fam g) (‖x‖ ^ 2) * 1) fun a => ∑ j ∈ Finset.range (nf (fam g)), fc (fam g) j 0 * (Numerics.ml (ol o) 2 a - Numerics.ml (ol o) 2 (a + fc (fam g) j 1) - Numerics.ml (ol o) 2 (a + fc (fam g) j 2) + Numerics.ml (ol o) 2 (a + (fc (fam g) j 1 + fc (fam g) j 2)))
  have n : nm (H u) = nm u := by simp [nm]
  have A := cs' (g := H u) (u := fun x => (T x+c2)*H (Ob o g 0 m) x-H (Ob o g 3 m) x)
    ((((((((e0 0 0).mul c2).add (hpm F h 1 ((radn 2).mo o) m 0 0)).mul c2).sub ((hpm F h 6 (moT F o g) m 0 3).mul 2)).add (e0 3 3)).add (hpm F h 5 (mouu F o (k := 1) (by omega)) m 0 0)).add (hpm F h 4 (mouu F o (k := 0) (by omega)) m 3 3))
    ((((hK kT.p.wt u (Ob o g 0 m)).add ((hI (H u) (H (Ob o g 0 m))).mul c2)).sub (hI (H u) (H (Ob o g 3 m)))).cg (fun x => by ring) rfl) fun x => by
      --> x : Space  ⊢ (long)
      have a := approx' F (q := 0) (by omega) x (H (Ob o g 3 m) x) (H (Ob o g 0 m) x)
      --> a : 2 * ((c2 + ‖x‖ ^ 2) ^ tj 0 * Ex 0 (‖x‖ ^ 2) - c2 - T x) * (H (Ob o g 3 m)) x * (H (Ob o g 0 m)) x ≤ uu (2 * 0) (‖x‖ ^ 2) * (H (Ob o g 3 m)) x ^ 2 + uu (2 * 0 + 1) (‖x‖ ^ 2) * (H (Ob o g 0 m)) x ^ 2
      --> ⊢ (long)
      simp only [tj, reduceIte, T, Nc2] at a ⊢
      --> a : 2 * ((cl * cl + ‖x‖ ^ 2) ^ 1 * Ex 0 (‖x‖ ^ 2) - cl * cl - (om (‖x‖ ^ 2) - cl * cl)) * (H (Ob o g 3 m)) x * (H (Ob o g 0 m)) x ≤ …
      --> ⊢ (long)
      linear_combination a+H (Ob o g 0 m) x^2*om_sq (sq_nonneg ‖x‖)
  --> A : |((Kf T) u) (Ob o g 0 m) + c2 * (ip (H u)) (H (Ob o g 0 m)) - (ip (H u)) (H (Ob o g 3 m))| ≤ √(c2 * (c2 * pm g m 0 0 (ol o) 0 + pm g m 0 0 (ol o) 1) - 2 * pm g m 0 3 (ol o) 6 + pm g m 3 3 (ol o) 0 + pm g m 0 0 (ol o) 5 + pm g m 3 3 (ol o) 4) * nm (H u)
  have B := cs' (g := H u) (u := fun x => fs*ff (fam g) (‖x‖^2)*H (Ob o g 0 m) x-H (Ob o g 2 m) x)
    ((((hpm F h 3 (f.ff F (fam6 g)) m 0 0).mul (fs^2)).sub ((hpm F h 2 f m 0 2).mul (2*fs))).add (e0 2 2))
    ((((hK kT.p.wt u (Ob o g 0 m)).sub (hK (ktk F g).p.wt u (Ob o g 0 m))).sub (hI (H u) (H (Ob o g 2 m)))).cg (fun x => by rw [tk]; ring) rfl) fun x => by linarith
  --> B : |((Kf T) u) (Ob o g 0 m) - ((Kf (tk g)) u) (Ob o g 0 m) - (ip (H u)) (H (Ob o g 2 m))| ≤ √(fs ^ 2 * pm g m 0 0 (ol o) 3 - 2 * fs * pm g m 0 2 (ol o) 2 + pm g m 2 2 (ol o) 0) * nm (H u)
  have C := cs' (g := u) (u := fun x => ir x*Ob o g 0 m x-Ob o g 1 m x)
    (((hpx F h rad0 o 0 m 0 m).sub ((hpx F h rad1 o 0 m 1 m).mul 2)).add (hpx F h (radn 0) o 1 m 1 m))
    (((hW irw u (Ob o g 0 m)).sub (hI u (Ob o g 1 m))).cg (fun x => by ring) rfl) fun x => by linarith
  --> C : |((Wf ir) u) (Ob o g 0 m) - (ip u) (Ob o g 1 m)| ≤ √(px g 0 m 0 m (ol o) 0 - 2 * px g 0 m 1 m (ol o) 1 + px g 1 m 1 m (ol o) (0 + 2)) * nm u
  have e : Ob o g 3 m = (26:ℝ) • Ob o g 1 m+Ob o g 2 m+(oe g m+c2) • Ob o g 0 m := by
    simp only [Ob, Os, Finset.smul_sum, ← Finset.sum_add_distrib]; congr! 1; simp only [co, Nat.reduceEqDiff, reduceIte]; /-> a✝ : x✝ ∈ Finset.range (no g)  ⊢ (26 * raw g (3 + m) x✝ + raw g (6 + m) x✝ + (oe g m + c2) * c0 g m x✝) • bs o (ea g x✝) = 26 • raw g (3 + m) x✝ • bs o (ea g x✝) + raw g (6 + m) x✝ • bs o (ea g x✝) + (oe g m + c2) • c0 g m x✝ • bs o (ea g x✝) -/ module
  have := mul_le_mul_of_nonneg_right l (nm_pos u)
  --> this : Numerics.res g m (ol o) * nm u ≤ dl g * nm u
  rw [Numerics.res] at this
  --> this : (√(c2 * (c2 * pm g m 0 0 (ol o) 0 + pm g m 0 0 (ol o) 1) - 2 * pm g m 0 3 (ol o) 6 + pm g m 3 3 (ol o) 0 + pm g m 0 0 (ol o) 5 + pm g m 3 3 (ol o) 4) + √(fs ^ 2 * pm g m 0 0 (ol o) 3 - 2 * fs * pm g m 0 2 (ol o) 2 + pm g m 2 2 (ol o) 0) + 26 * √(px g 0 m 0 m (ol o) 0 - 2 * px g 0 m 1 m (ol o) 1 + px g 1 m 1 m (ol o) 2)) * nm u ≤ dl g * nm u
  simp only [n, H_ip, e, map_add, map_smul, smul_eq_mul, abs_le, h1_eq, zero_add] at A B C ⊢
  --> B : -(… * nm u) ≤ ((Kf T) u) (Ob o g 0 m) - ((Kf (tk g)) u) (Ob o g 0 m) - (ip u) (Ob o g 2 m) ∧ ((Kf T) u) (Ob o g 0 m) - ((Kf (tk g)) u) (Ob o g 0 m) - (ip u) (Ob o g 2 m) ≤ √(fs ^ 2 * pm g m 0 0 (ol o) 3 - 2 * fs * pm g m 0 2 (ol o) 2 + pm g m 2 2 (ol o) 0) * nm u
  --> C : -(√(… + px g 1 m 1 m (ol o) 2) * nm u) ≤ ((Wf ir) u) (Ob o g 0 m) - (ip u) (Ob o g 1 m) ∧ ((Wf ir) u) (Ob o g 0 m) - (ip u) (Ob o g 1 m) ≤ √(px g 0 m 0 m (ol o) 0 - 2 * px g 0 m 1 m (ol o) 1 + px g 1 m 1 m (ol o) 2) * nm u
  --> ⊢ -(dl g * nm u) ≤ ((Kf (tk g)) u) (Ob o g 0 m) - 26 * ((Wf ir) u) (Ob o g 0 m) - oe g m * (ip u) (Ob o g 0 m) ∧ ((Kf (tk g)) u) (Ob o g 0 m) - 26 * ((Wf ir) u) (Ob o g 0 m) - oe g m * (ip u) (Ob o g 0 m) ≤ dl g * nm u
  constructor <;> linarith
lemma onb : ip (oa g 0) (oa g 0) = 1 ∧ ip (oa g 1) (oa g 1) = 1 ∧ ip (oa g 0) (oa g 1) = 0 ∧ ∀ k, ip (Ob (some k) g 0 2) (Ob (some k) g 0 2) = 1 := by
  have r (o u v) : ip (Os o (no g) (ea g) (raw g u)) (Os o (no g) (ea g) (raw g v)) = rs g u v (ol o) := (hW (.const 1) _ _).eq ((mo1 o).os (ea0 F h) _ _) fun _ => rfl
  have s : rs g 1 0 0 = rs g 0 1 0 := (r none 1 0).symm.trans ((ip_s _ _).trans (r none 0 1))
  have e (o m) : Ob o g 0 m = (1/√(nr g m)) • (Os o (no g) (ea g) (raw g m)-(if m = 1 then nr g 3 else 0) • Os o (no g) (ea g) (raw g 0)) := by
    simp only [Ob, Os, Finset.smul_sum, ← Finset.sum_sub_distrib]; congr! 1; simp only [co, c0, reduceIte]; /-> a✝ : x✝ ∈ Finset.range (no g)  ⊢ (1 / √(nr g m) * if m = 1 then raw g 1 x✝ - nr g 3 * raw g 0 x✝ else raw g m x✝) • bs o (ea g x✝) = (1 / √(nr g m)) • (raw g m x✝ • bs o (ea g x✝) - (if m = 1 then nr g 3 else 0) • raw g 0 x✝ • bs o (ea g x✝)) -/ split_ifs <;> subst_vars <;> module
  have p := F.2.2.2.2.1.2 g h
  --> p : ∀ m < 3, 0 < nr g m
  have p0 : 0 < rs g 0 0 0 := p 0 (by omega)
  have q (m) (l : m < 3) {x} (e : x = nr g m) : 1/√(nr g m)*(1/√(nr g m)*x) = 1 := by have := p m l; rw [e]; field_simp; /-> this : 0 < nr g m  ⊢ nr g m = √(nr g m) ^ 2 -/ rw [sq_sqrt this.le]
  simp only [oa, e, map_smul, LinearMap.smul_apply, smul_eq_mul]
  refine ⟨q 0 (by omega) ?_, q 1 (by omega) ?_, mul_eq_zero_of_right _ (mul_eq_zero_of_right _ ?_), fun k => q 2 (by omega) ?_⟩ <;> simp [r,ol,nr,s] <;> field_simp <;> ring
lemma Ob_rf (o t m k x) : Ob o g t m (rf1 k x) = (if o = some k then -1 else 1)*Ob o g t m x := Os_rf (ea0 F h) _ _ _ _
lemma Ob_o {o p} (n : o ≠ p) (u v) : ip (Ob o g 0 u) (Ob p g 0 v) = 0 := by
  obtain ⟨k,e⟩ : ∃ k, o = some k ∨ p = some k := by revert o p; /-> ⊢ ∀ {o p : Op}, o ≠ p → ∃ k, o = some k ∨ p = some k -/ decide
  exact (hI _ _).odd k fun x => by rcases e with rfl|rfl <;> simp [Ob_rf F h, n, n.symm]
lemma fi_par : Par (fi g) := fun k i x => by rw [fi, Ob_rf F h]; congr 2; revert k i; /-> ⊢ ∀ (k : Fin 3) (i : Fin 5), (![none, none, some 0, some 1, some 2] i = some k) = (i = k.succ.succ) -/ decide
lemma jj_ok (u v s t) : Wf (W2 ir) (t2 (oa g u) (oa g s)) (t2 (oa g v) (oa g t)) = jj g 1 u v s t ∧ Wf (W2 fun x => ir x^2) (t2 (oa g u) (oa g s)) (t2 (oa g v) (oa g t)) = jj g 0 u v s t := by
  have e := ea0 F h
  --> e : ∀ i < no g, 0 < ea g i
  have k {w} (W : Wt w) {M : ℝ → ℝ → ℝ} (m : ∀ a b, 0 < a → 0 < b → HI (fun x : X 2 => w x*(g1 a (x 0)*g1 b (x 1))) (M a b)) :=
    (hW W (t2 (oa g u) (oa g s)) (t2 (oa g v) (oa g t))).eq (HI.tri (w := fun x => w x*(oa g s (x 1)*oa g t (x 1))) (u := fun i x => g1 (ea g i) (x 0)) (fun i a j b =>
      (HI.tri (w := fun x => w x*g1 (ea g i+ea g j) (x 0)) (u := fun i x => g1 (ea g i) (x 1)) (m := fun p q => M (ea g i+ea g j) (ea g p+ea g q)) (fun p c q d => (m _ _ (add_pos (e i a) (e j b)) (add_pos (e p c) (e q d))).cg (fun x => by simp only [g1_add]; ring) rfl) (co g 0 s) (co g 0 t)).cg
        (fun x => by simp only [oa, Ob, Os_ap e, pf, g1_add]; ring) rfl) (co g 0 u) (co g 0 v)) fun x => by simp only [t2_ap, oa, Ob, Os_ap e, pf]; /-> w : X 2 → ℝ;  W : Wt w;  M : ℝ → ℝ → ℝ;  m : ∀ (a b : ℝ), 0 < a → 0 < b → HI (fun x => w x * (g1 a (x 0) * g1 b (x 1))) (M a b);  x : X 2  ⊢ (long) -/ ring
  rw [k irw.w2 fun a b p q => (g2 p q).1, k ir2w.w2 fun a b p q => (g2 p q).2]
  simp only [jj, Finset.mul_sum, Npw, Nsp, Nat.reduceEqDiff, reduceIte]
  constructor <;> (iterate 4 refine Finset.sum_congr rfl fun _ _ => ?_) <;> ring
lemma Ph_n : ip (Ph (oa g 0) (oa g 1)) (Ph (oa g 0) (oa g 1)) = 2 ∧ Vs (Ph (oa g 0) (oa g 1)) (Ph (oa g 0) (oa g 1)) = Numerics.vr g := by
  obtain ⟨a,b,c,-⟩ := onb F h
  --> a : (ip (oa g 0)) (oa g 0) = 1;  b : (ip (oa g 1)) (oa g 1) = 1;  c : (ip (oa g 0)) (oa g 1) = 0
  have d := (ip_s _ _).trans c
  --> d : (ip (oa g 1)) (oa g 0) = 0
  constructor; simp [Ph, ip_pr, a,b,c,d]; /-> ⊢ 1 + 1 = 2 -/ norm_num
  --> ⊢ (Vs (Ph (oa g 0) (oa g 1))) (Ph (oa g 0) (oa g 1)) = Numerics.vr g
  have v0 (a b c u v w) : Ve 0 (pr a b c) (pr u v w) = ip a u*Wf (W2 ir) (t2 b c) (t2 v w) := by simp only [pr0]; /-> ⊢ ((Ve 0) (((tn 0) a) ((t2 b) c))) (((tn 0) u) ((t2 v) w)) = (ip a) u * ((Wf (W2 ir)) ((t2 b) c)) ((t2 v) w) -/ exact W_tn irw _ _ _ _ _
  have v2 (a b c u v w) : Ve 2 (pr a b c) (pr u v w) = ip c w*Wf (W2 ir) (t2 a b) (t2 u v) := by simp only [pr2]; /-> ⊢ ((Ve 2) (((tn 2) c) ((t2 a) b))) (((tn 2) w) ((t2 u) v)) = (ip c) w * ((Wf (W2 ir)) ((t2 a) b)) ((t2 u) v) -/ exact W_tn irw _ _ _ _ _
  refine (as_r Vs_sw (Ph_sw _ _) _).trans ?_
  --> ⊢ 2 * (Vs (Ph (oa g 0) (oa g 1))) (pr (oa g 0) (oa g 1) (oa g 0)) = Numerics.vr g
  rw [Vs_s]; simp [Ph, Vs, v0, v2, Ve_pr, a,b,c,d, (jj_ok F h _ _ _ _).1, Numerics.vr]; /-> ⊢ jj g 1 1 1 0 0 + jj g 1 0 0 0 0 + (jj g 1 0 0 1 1 - jj g 1 0 1 1 0) = jj g 1 1 1 0 0 + jj g 1 0 0 0 0 + jj g 1 0 0 1 1 - jj g 1 0 1 1 0 -/ ring
lemma dl0 : 0 ≤ dl g := F.2.2.2.2.2.2.1.2.2 g h
omit h
lemma gd_ok {g m} (h : g < 3) (l : m < 2) : Gd (oa (g+2) m) := by
  have k : g+2 < 5 := by omega
  refine ⟨by interval_cases m; exacts [(onb F k).1, (onb F k).2.1], ?_⟩
  --> ⊢ Gr (oa (g + 2) m) ≤ 900
  rw [Gr_eq]; /-> ⊢ ((Kf fun p => ‖p‖ ^ 2) (oa (g + 2) m)) (oa (g + 2) m) ≤ 900 -/ exact ((hK r2w _ _).eq (hpm F k 1 ((radn 2).mo none) m 0 0) fun _ => rfl).trans_le (F.2.2.2.2.2.2.1.1 g h m l)
lemma ov_ok {g} (h : g < 5) (m) : ip (oa 2 m) (oa g m) = Numerics.ov g m := by
  have a := ea0 F (g := 2) (by omega); have b := ea0 F h
  --> a : ∀ i < no 2, 0 < ea 2 i;  b : ∀ i < no g, 0 < ea g i
  refine (hI _ _).eq (HI.sum fun i p => HI.sum fun j q => (mo1 none _ (add_pos (a i (by simpa using p)) (b j (by simpa using q)))).mul _) fun x => ?_
  --> x : Space
  --> ⊢ (oa 2 m) x * (oa g m) x = ∑ i ∈ Finset.range (no 2), ∑ i_1 ∈ Finset.range (no g), co 2 0 m i * co g 0 m i_1 * ((fun x => 1) x * (pf none x ^ 2 * g1 (ea 2 i + ea g i_1) x))
  simp only [oa, Ob, Os_ap a, Os_ap b, pf, one_mul, Finset.sum_mul_sum, g1_add]; congr! 2; /-> a✝¹ : x✝¹ ∈ Finset.range (no 2);  a✝ : x✝ ∈ Finset.range (no g)  ⊢ co 2 0 m x✝¹ * g1 (ea 2 x✝¹) x * (co g 0 m x✝ * g1 (ea g x✝) x) = co 2 0 m x✝¹ * co g 0 m x✝ * (1 ^ 2 * (g1 (ea 2 x✝¹) x * g1 (ea g x✝) x)) -/ ring
lemma ob_ok {g} (l : g < 2) : OB (tk g) (fi g) (fun i => oe g (min i.1 2)-5*dl g) (rho g-10*dl g) := by
  have h : g < 5 := by omega
  obtain ⟨a,b,c,d⟩ := onb F h
  --> a : (ip (oa g 0)) (oa g 0) = 1;  b : (ip (oa g 1)) (oa g 1) = 1;  c : (ip (oa g 0)) (oa g 1) = 0
  --> d : ∀ (k : Fin 3), (ip (Ob (some k) g 0 2)) (Ob (some k) g 0 2) = 1
  have c' := (ip_s _ _).trans c
  --> c' : (ip (oa g 1)) (oa g 0) = 0
  obtain ⟨p,q,r⟩ := (F.2.2.2.2.2.2.2.2.1 g l).1
  --> p : oe g 0 ≤ oe g 1;  q : oe g 1 ≤ oe g 2;  r : oe g 2 < rho g - 5 * dl g
  have o (i j) : ip (fi g i) (fi g j) = if i = j then 1 else 0 := by
    unfold oa at *; /-> a : (ip (Ob none g 0 0)) (Ob none g 0 0) = 1;  b : (ip (Ob none g 0 1)) (Ob none g 0 1) = 1;  c : (ip (Ob none g 0 0)) (Ob none g 0 1) = 0;  c' : (ip (Ob none g 0 1)) (Ob none g 0 0) = 0 -/ fin_cases i <;> fin_cases j <;> simp [fi, a,b,c,c',d, Ob_o F h]
  refine ⟨ktk F g, o, fun f => le_trans (le_of_eq ?_) (lehmann (cnt_ok F l) (fi g) (fun i => oe g (min i.1 2)) o (dl0 F h) (fun i => res_ok F h _ _ ?_) (fun i => ?_) f), by simpa, fun i => ?_, by simp; /-> ⊢ oe g 1 ≤ rho g - 10 * dl g + 5 * dl g -/ linarith⟩
  --> f : S Space
  --> ⊢ (rho g - 10 * dl g) * (ip f) f - ∑ i, (rho g - 10 * dl g - (oe g (min (↑i) 2) - 5 * dl g)) * (ip f) (fi g i) ^ 2 = (rho g - 10 * dl g) * (ip f) f - ∑ i, (rho g - 5 * dl g - oe g (min (↑i) 2)) * (ip f) (fi g i) ^ 2
  · simp only [Fin.sum_univ_five]; ring
  --> f : S Space;  i : Fin 5
  --> ⊢ Numerics.res g (min (↑i) 2) (ol (![none, none, some 0, some 1, some 2] i)) ≤ dl g
  · rw [show ol _ = min i.1 2/2 by revert i; decide]; /-> ⊢ Numerics.res g (min (↑i) 2) (min (↑i) 2 / 2) ≤ dl g -/ exact F.2.2.2.2.2.1 g (by omega) _ (by omega)
  --> f : S Space;  i : Fin 5  ⊢ oe g (min (↑i) 2) < rho g - 5 * dl g
  · fin_cases i <;> simp <;> linarith
  --> i : Fin 5  ⊢ i ≠ 0 → oe g (min (↑1) 2) - 5 * dl g ≤ oe g (min (↑i) 2) - 5 * dl g
  · fin_cases i <;> simp [q]
lemma vb_ok {g} (l : g < 2) : vb g*nu g ≤ J1 (fi g 0)*nu g-(J2 (fi g 0)-J1 (fi g 0)^2) := by
  obtain ⟨a,b⟩ := jj_ok F (g := g) (by omega) 0 0 0 0
  --> a : ((Wf (W2 ir)) ((t2 (oa g 0)) (oa g 0))) ((t2 (oa g 0)) (oa g 0)) = jj g 1 0 0 0 0
  --> b : ((Wf (W2 fun x => ir x ^ 2)) ((t2 (oa g 0)) (oa g 0))) ((t2 (oa g 0)) (oa g 0)) = jj g 0 0 0 0 0
  rw [show fi g 0 = oa g 0 from rfl, J1, J2, a, b]; /-> ⊢ vb g * nu g ≤ jj g 1 0 0 0 0 * nu g - (jj g 0 0 0 0 0 - jj g 1 0 0 0 0 ^ 2) -/ exact (F.2.2.2.2.2.2.2.2.1 g l).2.2.1
lemma odd_ok (k f) (s : sw f = -f) (r : rf k f = -f) : 0 ≤ qf T Numerics.E f f := by
  have h : 0 < 5 := by omega
  obtain ⟨-,n,-,l1,l2⟩ := F.2.2.2.2.2.2.2.2.1 0 (by omega); obtain ⟨r0,q0,m⟩ := F.2.2.2.2.2.2.2.2.2.1
  --> n : 0 < nu 0;  l1 : lev 0 ≤ oe 0 0 + 2 * oe 0 1 - 15 * dl 0 - kap 0 * nu 0
  --> l2 : lev 0 ≤ 2 * oe 0 0 + rho 0 - 20 * dl 0 + kap 0 * vb 0;  r0 : 0 < RR;  q0 : 0 < QQ
  --> m : Numerics.E ≤ 2 * oe 0 0 + oe 0 2 - 15 * dl 0 + vb 0 + 1 / RR + 2 / QQ
  simp only [lev, kap, reduceIte] at l1 l2
  --> l1 : Numerics.E ≤ oe 0 0 + 2 * oe 0 1 - 15 * dl 0 - 1 * nu 0
  --> l2 : Numerics.E ≤ 2 * oe 0 0 + rho 0 - 20 * dl 0 + 1 * vb 0
  obtain ⟨a1,-,-,p1⟩ := onb F h
  --> a1 : (ip (oa 0 0)) (oa 0 0) = 1;  p1 : ∀ (k : Fin 3), (ip (Ob (some k) 0 0 2)) (Ob (some k) 0 0 2) = 1
  have hp {w j} (r : Rad w j) := hpx F h r (some k) 0 2 0 2
  --> hp : ∀ {w : Space → ℝ} {j : ℕ}, Rad w j → HI (fun x => w x * ((Ob (some k) 0 0 2) x * (Ob (some k) 0 0 2) x)) (px 0 0 2 0 2 (ol (some k)) j)
  have a2 := hpx F h (radn 2) none 0 0 0 0
  --> a2 : HI (fun x => ‖x‖ ^ 2 * ((Ob none 0 0 0) x * (Ob none 0 0 0) x)) (px 0 0 0 0 0 (ol none) (2 + 2))
  have a1 := (hI (Ob none 0 0 0) (Ob none 0 0 0)).cg (fun _ => rfl) a1
  --> a1 : HI (fun x => (Ob none 0 0 0) x * (Ob none 0 0 0) x) 1
  have ax (j) := (hW (cpol j).wt (Ob none 0 0 0) (Ob none 0 0 0)).cg (fun _ => rfl) ((hW (cpol j).wt _ _).odd j (by simp [Ob_rf F h, rf1_ap]))
  --> ax : ∀ (j : Fin 3), HI (fun x => x.ofLp j * ((Ob none 0 0 0) x * (Ob none 0 0 0) x)) 0
  have := oddb (ob_ok F (g := 0) (by omega)) (fi_par F h) (L := Numerics.E) n (vb_ok F (by omega)) (by simp; linarith) (by simp; linarith) k r0 q0 ?_ ?_ (by simp; simp at m; linarith) s r
  --> this : Numerics.E * (ip f) f ≤ ((Hs (tk 0)) f) f + (Vs f) f
  · rw [tkT F (by omega)] at this; rw [qf_eq]; /-> this : Numerics.E * (ip f) f ≤ ((Hs T) f) f + (Vs f) f  ⊢ 0 ≤ ((Hs T) f) f + (Vs f) f - Numerics.E * (ip f) f -/ linarith
  --> ⊢ ((Wf (W2 fun x => ‖x‖)) ((t2 (fi 0 k.succ.succ)) (fi 0 0))) ((t2 (fi 0 k.succ.succ)) (fi 0 0)) ≤ RR
  all_goals rw [fi_p, show fi 0 0 = Ob none 0 0 0 from rfl]
  --> ⊢ ((Wf (W2 fun x => ‖x‖)) ((t2 (Ob (some k) 0 0 2)) (Ob none 0 0 0))) ((t2 (Ob (some k) 0 0 2)) (Ob none 0 0 0)) ≤ RR
  · have A := R2 (hp rad1) a1 ((hp (radn 1)).ae (ae0.mono fun x n => by have := norm_pos_iff.2 n; simp only [ir]; field_simp)) a2
      (fun j => (hW (irw.mul (cpol j)) (Ob (some k) 0 0 2) (Ob (some k) 0 0 2)).cg (fun _ => by ring) rfl) ax
    --> A : HI (fun x => ‖x 0 - x 1‖ ^ 2 * (ir (x 0) * ((Ob (some k) 0 0 2) (x 0) * (Ob (some k) 0 0 2) (x 0)) * ((Ob none 0 0 0) (x 1) * (Ob none 0 0 0) (x 1)))) (px 0 0 2 0 2 (ol (some k)) (1 + 2) * 1 + px 0 0 2 0 2 (ol (some k)) 1 * px 0 0 0 0 0 (ol none) (2 + 2) - 2 * ∑ j, ((Wf fun x => ir x * x.ofLp j) (Ob (some k) 0 0 2)) (Ob (some k) 0 0 2) * 0)
    refine ((hW Pol.norm.wt.w2 _ _).ale ((A.add ((hp (radn 1)).p2 a1)).mul (1/2)) ?_).trans (by simp [RR, ol]; /-> ⊢ 2⁻¹ * (px 0 0 2 0 2 1 3 + px 0 0 2 0 2 1 1 * px 0 0 0 0 0 0 4 + px 0 0 2 0 2 1 3) ≤ px 0 0 2 0 2 1 3 + px 0 0 2 0 2 1 1 * px 0 0 0 0 0 0 4 / 2 -/ linarith)
    --> ⊢ ∀ᵐ (x : X 2), W2 (fun x => ‖x‖) x * (… x * … x) ≤ 1 / 2 * (‖x 0 - x 1‖ ^ 2 * (ir (x 0) * ((Ob (some k) 0 0 2) (x 0) * (Ob (some k) 0 0 2) (x 0)) * ((Ob none 0 0 0) (x 1) * (Ob none 0 0 0) (x 1))) + ‖x 0‖ ^ 1 * ((Ob (some k) 0 0 2) (x 0) * (Ob (some k) 0 0 2) (x 0)) * ((Ob none 0 0 0) (x 1) * (Ob none 0 0 0) (x 1)))
    filter_upwards [aelw (w := (Pi.single 0 1 : Fin 2 → ℝ)) (by simp)] with x n
    --> x : X 2;  n : lw (Pi.single 0 1) x ≠ 0
    rw [lw_s, ← norm_pos_iff] at n; simp only [W2, t2_ap, ir]; generalize Ob (some k) 0 0 2 (x 0) = p; generalize Ob none 0 0 0 (x 1) = a
    --> n : 0 < ‖x 0‖;  p a : ℝ
    --> ⊢ ‖x 0 - x 1‖ * (p * a * (p * a)) ≤ 1 / 2 * (‖x 0 - x 1‖ ^ 2 * (‖x 0‖⁻¹ * (p * p) * (a * a)) + ‖x 0‖ ^ 1 * (p * p) * (a * a))
    field_simp; /-> ⊢ ‖x 0 - x 1‖ * p ^ 2 * a ^ 2 * 2 * ‖x 0‖ ≤ p ^ 2 * a ^ 2 * (‖x 0 - x 1‖ ^ 2 + ‖x 0‖ ^ 2) -/ linarith [sq_nonneg (p*a*(‖x 0-x 1‖-‖x 0‖))]
  --> ⊢ ((Wf (W2 fun x => ‖x‖)) ((t2 (Ob none 0 0 0)) (Ob (some k) 0 0 2) - (t2 (Ob (some k) 0 0 2)) (Ob none 0 0 0))) ((t2 (Ob none 0 0 0)) (Ob (some k) 0 0 2) - (t2 (Ob (some k) 0 0 2)) (Ob none 0 0 0)) ≤ QQ
  · have d (j) : HI (fun x : Space => x j*(Ob none 0 0 0 x*Ob (some k) 0 0 2 x)) (if j = k then px 0 0 0 0 2 1 2 else 0) := by
      split_ifs with e
      --> e : j = k  ⊢ HI (fun x => x.ofLp j * ((Ob none 0 0 0) x * (Ob (some k) 0 0 2) x)) (px 0 0 0 0 2 1 2)
      · exact (hpx F h (radn 0) (some k) 0 0 0 2).cg (fun x => by simp only [Ob, Os_ap (ea0 F h), pf, e]; ring) rfl
      --> e : ¬j = k  ⊢ HI (fun x => x.ofLp j * ((Ob none 0 0 0) x * (Ob (some k) 0 0 2) x)) 0
      · exact (hW (cpol j).wt _ _).cg (fun _ => rfl) ((hW (cpol j).wt _ _).odd k (by simp [Ob_rf F h, rf1_ap, e]))
    have z := Ob_o F h (o := none) (p := some k) (by simp) 0 2
    --> z : (ip (Ob none 0 0 0)) (Ob (some k) 0 0 2) = 0
    have p2 := hp (radn 2); have p1 := p1 k
    --> p2 : HI (fun x => ‖x‖ ^ 2 * ((Ob (some k) 0 0 2) x * (Ob (some k) 0 0 2) x)) (px 0 0 2 0 2 (ol (some k)) (2 + 2))
    --> p1 : (ip (Ob (some k) 0 0 2)) (Ob (some k) 0 0 2) = 1
    generalize Ob none 0 0 0 = a at *; generalize Ob (some k) 0 0 2 = p at *
    --> a : S1;  a2 : HI (fun x => ‖x‖ ^ 2 * (a x * a x)) (px 0 0 0 0 0 (ol none) (2 + 2))
    --> a1 : HI (fun x => a x * a x) 1;  ax : ∀ (j : Fin 3), HI (fun x => x.ofLp j * (a x * a x)) 0;  p : S1
    --> hp : ∀ {w : Space → ℝ} {j : ℕ}, Rad w j → HI (fun x => w x * (p x * p x)) (px 0 0 2 0 2 (ol (some k)) j)
    --> p2 : HI (fun x => ‖x‖ ^ 2 * (p x * p x)) (px 0 0 2 0 2 (ol (some k)) (2 + 2));  p1 : (ip p) p = 1
    --> d : ∀ (j : Fin 3), HI (fun x => x.ofLp j * (a x * p x)) (if j = k then px 0 0 0 0 2 1 2 else 0)
    --> z : (ip a) p = 0  ⊢ ((Wf (W2 fun x => ‖x‖)) ((t2 a) p - (t2 p) a)) ((t2 a) p - (t2 p) a) ≤ QQ
    have X := fun j => hW (cpol j).wt p p
    --> X : ∀ (j : Fin 3), HI (fun x => x.ofLp j * (p x * p x)) (((Wf fun x => x.ofLp j) p) p)
    have A := ((R2 a1 (hI p p) a2 p2 ax X).add (R2 (hI p p) a1 p2 a2 X ax)).sub ((R2 (hI a p) (hI a p) (hW r2w a p) (hW r2w a p) d d).mul 2)
    have a1 := (hI a a).eq a1 fun _ => rfl
    --> a1 : (ip a) a = 1
    refine ((hW Pol.norm.wt.w2 _ _).le ((A.mul (25/11)).add ((hI (t2 a p-t2 p a) (t2 a p-t2 p a)).mul (11/100))) fun x => ?_).trans (by simp [QQ, ol, z, p1, a1]; norm_num; /-> ⊢ 25 / 11 * (px 0 0 0 0 0 0 4 + px 0 0 2 0 2 1 4 + (px 0 0 2 0 2 1 4 + px 0 0 0 0 0 0 4) + 2 * (2 * (px 0 0 0 0 2 1 2 * px 0 0 0 0 2 1 2))) + 11 / 50 ≤ 11 / 50 + (px 0 0 0 0 0 0 4 + px 0 0 2 0 2 1 4 + 2 * px 0 0 0 0 2 1 2 ^ 2) / (11 / 50) -/ linarith)
    --> x : X 2
    --> ⊢ W2 (fun x => ‖x‖) x * (((t2 a) p - (t2 p) a) x * ((t2 a) p - (t2 p) a) x) ≤ 25 / 11 * (‖x 0 - x 1‖ ^ 2 * (a (x 0) * a (x 0) * (p (x 1) * p (x 1))) + ‖x 0 - x 1‖ ^ 2 * (p (x 0) * p (x 0) * (a (x 1) * a (x 1))) - 2 * (‖x 0 - x 1‖ ^ 2 * (a (x 0) * p (x 0) * (a (x 1) * p (x 1))))) + 11 / 100 * (((t2 a) p - (t2 p) a) x * ((t2 a) p - (t2 p) a) x)
    simp only [W2, t2_ap, SchwartzMap.sub_apply]; /-> ⊢ ‖x 0 - x 1‖ * ((a (x 0) * p (x 1) - p (x 0) * a (x 1)) * (a (x 0) * p (x 1) - p (x 0) * a (x 1))) ≤ … + 11 / 100 * ((a (x 0) * p (x 1) - p (x 0) * a (x 1)) * (a (x 0) * p (x 1) - p (x 0) * a (x 1))) -/ linarith [sq_nonneg ((a (x 0)*p (x 1)-p (x 0)*a (x 1))*(‖x 0-x 1‖-11/50))]
lemma even_ok {f} (s : sw f = -f) (r : ∀ k, rf k f = f) (z : ip f (pr (fi 1 0) (fi 1 1) (fi 1 0)) = 0) :
    ∃ a, HI (fun p => (∑ i, ff 4 (‖p i‖^2))*(H f p*H f p)) a ∧ fs*a+Numerics.gap*ip f f+th*Vs f f ≤ qf T Numerics.E f f := by
  obtain ⟨-,n,-,l1,l2⟩ := F.2.2.2.2.2.2.2.2.1 1 (by omega)
  --> n : 0 < nu 1;  l1 : lev 1 ≤ oe 1 0 + 2 * oe 1 1 - 15 * dl 1 - kap 1 * nu 1
  --> l2 : lev 1 ≤ 2 * oe 1 0 + rho 1 - 20 * dl 1 + kap 1 * vb 1
  simp only [lev, kap, Nat.reduceEqDiff, reduceIte] at l1 l2
  --> l1 : Numerics.E + Numerics.gap ≤ oe 1 0 + 2 * oe 1 1 - 15 * dl 1 - (1 - th) * nu 1
  --> l2 : Numerics.E + Numerics.gap ≤ 2 * oe 1 0 + rho 1 - 20 * dl 1 + (1 - th) * vb 1
  have b := evenb (ob_ok F (g := 1) (by omega)) (fi_par F (by omega)) (L := Numerics.E+Numerics.gap) (sub_nonneg.2 F.2.2.2.2.2.2.2.2.2.2.1.2.2) n (vb_ok F (by omega)) (by simp; linarith) (by simp; linarith) s r z
  --> b : (Numerics.E + Numerics.gap) * (ip f) f ≤ ((Hs (tk 1)) f) f + (1 - th) * (Vs f) f
  have A := hK (Wt.sum .univ fun i => (ffp F (k := 4) (by omega)).wt.ev i) f f
  --> A : HI (fun x => (∑ i, ff 4 (‖x i‖ ^ 2)) * ((H f) x * (H f) x)) (((Kf fun x => ∑ i, ff 4 (‖x i‖ ^ 2)) f) f)
  refine ⟨_, A, ?_⟩
  --> ⊢ fs * ((Kf fun x => ∑ i, ff 4 (‖x i‖ ^ 2)) f) f + Numerics.gap * (ip f) f + th * (Vs f) f ≤ ((qf T Numerics.E) f) f
  have := (HI.fs fun i => hK (kT.p.wt.ev i) f f).eq ((HI.fs fun i => hK ((ktk F 1).p.wt.ev i) f f).add (A.mul fs)) fun x => by simp [tk, fam, Fin.sum_univ_three]; /-> x : X 3  ⊢ T (x 0) * ((H f) x * (H f) x) + T (x 1) * ((H f) x * (H f) x) + T (x 2) * ((H f) x * (H f) x) = (T (x 0) - fs * ff 4 (‖x 0‖ ^ 2)) * ((H f) x * (H f) x) + (T (x 1) - fs * ff 4 (‖x 1‖ ^ 2)) * ((H f) x * (H f) x) + (T (x 2) - fs * ff 4 (‖x 2‖ ^ 2)) * ((H f) x * (H f) x) + fs * ((ff 4 (‖x 0‖ ^ 2) + ff 4 (‖x 1‖ ^ 2) + ff 4 (‖x 2‖ ^ 2)) * ((H f) x * (H f) x)) -/ ring
  --> this : ∑ i, ((Kf fun x => T (x i)) f) f = ∑ i, ((Kf fun x => tk 1 (x i)) f) f + fs * ((Kf fun x => ∑ i, ff 4 (‖x i‖ ^ 2)) f) f
  rw [qf_eq]; rw [Hs_eq] at *; /-> b : … ≤ ∑ i, ((Kf fun x => tk 1 (x i)) f) f - 26 * ∑ i, ((Wf fun x => ir (x i)) f) f + (1 - th) * (Vs f) f  ⊢ … ≤ ∑ i, ((Kf fun x => T (x i)) f) f - 26 * ∑ i, ((Wf fun x => ir (x i)) f) f + (Vs f) f - Numerics.E * (ip f) f -/ linarith
end
end FileG
section FileJ
open Numerics (nf fc ue ff uu nn ns nw n0 tj gx c2 fs mus no ea oe dl dn co th tw cf pe ww pB dB be zz dd DE eu ek el qq iv ws w32 rp kt kw nk xr xs N)
def M3 (M : ℕ → ℕ → ℝ) : Mt 3 := .of fun a b => M a b
def V3 (v : ℕ → ℝ) : Fin 3 → ℝ := fun a => v a
def adj (M : ℕ → ℕ → ℝ) (a b : ℕ) := M ((b+1)%3) ((a+1)%3)*M ((b+2)%3) ((a+2)%3)-M ((b+1)%3) ((a+2)%3)*M ((b+2)%3) ((a+1)%3)
def dt (M : ℕ → ℕ → ℝ) := ∑ a ∈ Finset.range 3, M 0 a*adj M a 0
lemma sr3 (f : ℕ → ℝ) : ∑ a ∈ Finset.range 3, f a = f 0+f 1+f 2 := by simp [Finset.sum_range_succ]
lemma sr6 (f : ℕ → ℝ) : ∑ a ∈ Finset.range 6, f a = f 0+f 1+f 2+f 3+f 4+f 5 := by simp [Finset.sum_range_succ]
lemma M3_det (M) : (M3 M).det = dt M := by simp [Matrix.det_fin_three, M3, dt, adj, sr3]; /-> ⊢ M 0 0 * M 1 1 * M 2 2 - M 0 0 * M 1 2 * M 2 1 - M 0 1 * M 1 0 * M 2 2 + M 0 1 * M 1 2 * M 2 0 + M 0 2 * M 1 0 * M 2 1 - M 0 2 * M 1 1 * M 2 0 = M 0 0 * (M 1 1 * M 2 2 - M 1 2 * M 2 1) + M 0 1 * (M 1 2 * M 2 0 - M 1 0 * M 2 2) + M 0 2 * (M 1 0 * M 2 1 - M 1 1 * M 2 0) -/ ring
lemma M3_inv (M) : (M3 M)⁻¹ = M3 fun a b => adj M a b/dt M := by
  rw [Matrix.inv_def, M3_det, Matrix.adjugate_fin_three]; ext i j; /-> i j : Fin 3  ⊢ (long) -/ fin_cases i <;> fin_cases j <;> simp [M3, adj] <;> ring
lemma M3_Z (M) : Z (M3 M) = sp^9*pw (dt M) := by rw [Z, M3_det]
lemma M3_bq (M v w) : bq (M3 M) (V3 v) (V3 w) = ∑ a ∈ Finset.range 3, ∑ b ∈ Finset.range 3, v a*(M a b*w b) := by simp only [bq_eq, Finset.sum_range]; /-> ⊢ ∑ i, ∑ j, V3 v i * (M3 M i j * V3 w j) = ∑ i, ∑ i_1, v ↑i * (M ↑i ↑i_1 * w ↑i_1) -/ rfl
def Bm (j s : ℕ) := M3 (Numerics.B j s)
def Am (j s : ℕ) := M3 (Numerics.A j s)
def Vm (j s e : ℕ) := V3 (Numerics.V j s e)
def wv (e : ℕ) := V3 (ww e)
lemma Am_eq (j s) : Am j s = (Bm j s)⁻¹ := (M3_inv _).symm
lemma Bm1 (j) : Bm j 1 = (Bm j 0).submatrix (Equiv.swap 0 1) (Equiv.swap 0 1) := by ext a b; /-> a b : Fin 3  ⊢ Bm j 1 a b = Matrix.submatrix (Bm j 0) (⇑(Equiv.swap 0 1)) (⇑(Equiv.swap 0 1)) a b -/ fin_cases a <;> fin_cases b <;> rfl
lemma Vm1 (j e) : Vm j 1 e = Vm j 0 e ∘ Equiv.swap 0 1 := by ext a; /-> a : Fin 3  ⊢ Vm j 1 e a = (Vm j 0 e ∘ ⇑(Equiv.swap 0 1)) a -/ fin_cases a <;> rfl
lemma Vm0 (j e) : Vm j 0 e = vv (Bm j 0) (wv e) := by
  ext a; simp only [vv, Bm, wv, M3_bq]; rw [← be]; /-> a : Fin 3  ⊢ Vm j 0 e a = ((√(be j e))⁻¹ • M3 (Numerics.B j 0) *ᵥ V3 (ww e)) a -/ simp [Vm, V3, Numerics.V, pe, M3, Matrix.mulVec, dotProduct, Finset.sum_range, div_eq_inv_mul]
lemma G_sw (A : Mt 3) (x) : G (A.submatrix (Equiv.swap 0 1) (Equiv.swap 0 1)) x = G A (swe x) := by
  simp [G_eq, swe_ap, Fin.sum_univ_three, Equiv.swap_apply_def]; ring
lemma GB1 (j x) : G (Bm j 1) x = G (Bm j 0) (swe x) := by rw [Bm1, G_sw]
lemma GA1 (j x) : G (Am j 1) x = G (Am j 0) (swe x) := by rw [Am_eq, Bm1, Matrix.inv_submatrix_equiv, G_sw, Am_eq]
lemma wv0 {e} (h : e ∈ Finset.range 6) : wv e ≠ 0 := by
  rw [Finset.mem_range] at h; /-> h : e < 6 -/ interval_cases e <;> simp [funext_iff, Fin.forall_fin_succ, wv, V3, ww]
lemma lwv (x : X 3) : lw (wv 0) x = x 0 ∧ lw (wv 1) x = x 1 ∧ lw (wv 2) x = x 2 ∧ lw (wv 3) x = x 1-x 2 ∧ lw (wv 4) x = x 0-x 2 ∧ lw (wv 5) x = x 0-x 1 := by
  simp [lw, wv, V3, ww, Fin.sum_univ_three, sub_eq_add_neg]
lemma wvw {e} (h : e ∈ Finset.range 6) : Wt fun x => ir (lw (wv e) x) := by
  rw [Finset.mem_range] at h; interval_cases e <;> simp only [lwv]
  --> h : 0 < 6  ⊢ Wt fun x => ir (x 0)
  exacts [irw.ev _, irw.ev _, irw.ev _, irw.df (by decide), irw.df (by decide), irw.df (by decide)]
lemma SQ {n} {w : X 3 → ℝ} (U : ℕ → ℕ → X 3 → ℝ) {m : ℕ → ℕ → ℕ → ℝ} (a : ∀ x, w (swe x) = w x) (b : ∀ j x, U j 1 x = U j 0 (swe x))
    (h : ∀ i < n, ∀ j < n, ∀ s < 2, HI (fun x => w x*(U i 0 x*U j s x)) (m i j s)) :
    HI (fun x => w x*(∑ i ∈ Finset.range n, (U i 0 x-U i 1 x))^2) (2*∑ i ∈ Finset.range n, ∑ j ∈ Finset.range (i+1), tw i j*(m i j 0-m i j 1)) := by
  refine (HI.tri (n := n) (w := w) (u := fun i x => U i 0 x-U i 1 x) (m := fun i j => 2*(m i j 0-m i j 1)) (fun i p j q => ?_) (fun _ => 1) fun _ => 1).cg (by simp [sq]) ?_
  --> i : ℕ;  p : i < n;  j : ℕ;  q : j < n
  --> ⊢ HI (fun x => w x * ((U i 0 x - U i 1 x) * (U j 0 x - U j 1 x))) (2 * (m i j 0 - m i j 1))
  · have := (h i p j q 0 (by omega)).sub (h i p j q 1 (by omega))
    --> this : HI (fun x => w x * (U i 0 x * U j 0 x) - w x * (U i 0 x * U j 1 x)) (m i j 0 - m i j 1)
    exact (this.add (this.inv swe swi)).cg (fun x => by simp only [a,b,swi]; ring) (by ring)
  --> ⊢ ∑ i ∈ Finset.range n, ∑ j ∈ Finset.range (i + 1), dn i j (1 * 1) (1 * 1) * (2 * (m i j 0 - m i j 1)) = 2 * …
  · simp only [Finset.mul_sum]; congr! 2; unfold dn tw; /-> a✝¹ : x✝¹ ∈ Finset.range n;  a✝ : x✝ ∈ Finset.range (x✝¹ + 1)  ⊢ (if x✝ = x✝¹ then 1 * 1 else 1 * 1 + 1 * 1) * (2 * (m x✝¹ x✝ 0 - m x✝¹ x✝ 1)) = 2 * (↑(if x✝ = x✝¹ then 1 else 2) * (m x✝¹ x✝ 0 - m x✝¹ x✝ 1)) -/ split_ifs <;> push_cast <;> ring
def gp (j : ℕ) : S3 := H (Gs (Bm j 0))
def Xi (t : ℕ) : S3 := ∑ j ∈ Finset.range N, cf t j • (gp j-sw (gp j))
lemma Xi_sw (t) : sw (Xi t) = -Xi t := by simp [Xi, smul_sub]
lemma Xi_r {B : BF} (h : ∀ f g, B (sw f) (sw g) = B f g) {f} (a : sw f = -f) (t) : B f (Xi t) = 2*∑ j ∈ Finset.range N, cf t j*B f (gp j) := by
  simp only [Xi, map_sum, map_smul, as_r h a, Finset.mul_sum, smul_eq_mul, mul_left_comm]
def Rr (j s : ℕ) (p : X 3) := G (Bm j s) p*(dd j+cf 0 j*∑ a, ∑ l ∈ Finset.range (nn 2), nw 2 l*g1 (ns 2 l) (p a)+∑ e ∈ Finset.range 6, zz j e*Dw (Vm j s e) p)
lemma Rr1 (j x) : Rr j 1 x = Rr j 0 (swe x) := by
  have h (v : Fin 3 → ℝ) : lw (v ∘ Equiv.swap 0 1) x = lw v (swe x) := by simp [lw, swe_ap, Fin.sum_univ_three, Equiv.swap_apply_def, add_comm]
  simp only [Rr, GB1, Vm1, Dw, h]; congr 4; /-> ⊢ ∑ a, ∑ l ∈ Finset.range (nn 2), nw 2 l * g1 (ns 2 l) (x a) = ∑ a, ∑ l ∈ Finset.range (nn 2), nw 2 l * g1 (ns 2 l) (swe x a) -/ simp [Fin.sum_univ_three, swe_ap, add_comm]
lemma pw1 {s} (h : 0 < s) (c) : pw (1+s*c) = pw s*pw (1/s+c) := by rw [← pw_mul h.le]; congr 1; /-> ⊢ 1 + s * c = s * (1 / s + c) -/ field_simp
lemma r1_comm (A : Mt 3) (s v t w) : r1 (r1 A s v) t w = r1 (r1 A t w) s v := add_right_comm _ _ _
lemma G_TT {A : Mt 3} (h : A.PosDef) {s t} (p : 0 < s) (q : 0 < t) (a b) :
    HI (fun x => G A x*g1 s (x a)*g1 t (x b)) (Z A*pw s*pw (1/s+A⁻¹ a a)*pw t*pw (1/t+A⁻¹ b b-A⁻¹ a b^2/(1/s+A⁻¹ a a))) := by
  have k := r1_pd h p.le (Pi.single a 1)
  --> k : Matrix.PosDef (r1 A s (Pi.single a 1))
  refine (G_g1 k q.le b).cg (fun x => by rw [G_r1, lw_s]; ring) ?_
  --> ⊢ Z (r1 A s (Pi.single a 1)) * pw (1 + t * (r1 A s (Pi.single a 1))⁻¹ b b) = … * …
  have := h.inv.diag_pos (i := a)
  --> this : 0 < A⁻¹ a a
  rw [← bq_ss (r1 A s (Pi.single a 1))⁻¹ b b, r1_bq h k, r1_Z h, bq_s h.inv (Pi.single b 1) (Pi.single a 1), pw1 p, pw1 q]; simp only [bq_ss, mul_assoc]; congr 5; field_simp; /-> ⊢ 1 + s * A⁻¹ a a + t * (A⁻¹ b b * (1 + s * A⁻¹ a a) - s * A⁻¹ a b ^ 2) = (1 + s * A⁻¹ a a) * (1 + t * A⁻¹ b b) - t * s * A⁻¹ a b ^ 2 -/ ring
lemma G_TV {A : Mt 3} (h : A.PosDef) {s v} (p : 0 < s) (o : (r1 A (-1) v).PosDef) (a) :
    HI (fun x => G A x*g1 s (x a)*Dw v x) (Z A*(1/√(1-bq A⁻¹ v v))*(pw s/(1/s+A⁻¹ a a)/√(1/s+A⁻¹ a a+((A⁻¹ *ᵥ v) a*(1/√(1-bq A⁻¹ v v)))^2))) := by
  have k := r1_pd h p.le (Pi.single a 1)
  --> k : Matrix.PosDef (r1 A s (Pi.single a 1))
  refine (G_D k (v := v) (by rw [r1_comm]; exact r1_pd o p.le _)).cg (fun x => by rw [G_r1, lw_s]) ?_
  --> ⊢ Z (r1 A s (Pi.single a 1)) / √(1 - bq (r1 A s (Pi.single a 1))⁻¹ v v) = Z A * (1 / √(1 - bq A⁻¹ v v)) * …
  have := h.inv.diag_pos (i := a)
  --> this : 0 < A⁻¹ a a
  have b : 0 < 1-bq A⁻¹ v v := by linarith [r1_pos h o]
  have e : 1-bq (r1 A s (Pi.single a 1))⁻¹ v v = (1-bq A⁻¹ v v)*(1/s+A⁻¹ a a+((A⁻¹ *ᵥ v) a*(1/√(1-bq A⁻¹ v v)))^2)/(1/s+A⁻¹ a a) := by
    rw [r1_bq h k, bq_s h.inv v (Pi.single a 1), bq_ss, bq_l, mul_pow, div_pow, sq_sqrt b.le]; field_simp; /-> ⊢ 1 + s * A⁻¹ a a - (bq A⁻¹ v v * (1 + s * A⁻¹ a a) - s * (A⁻¹ *ᵥ v) a ^ 2) = (1 + s * A⁻¹ a a) * (1 - bq A⁻¹ v v) + s * (A⁻¹ *ᵥ v) a ^ 2 -/ ring
  have x : 0 < 1/s+A⁻¹ a a := by positivity
  rw [e, r1_Z h, pw1 p, bq_ss, sqrt_div' _ x.le, sqrt_mul b.le]; generalize 1/s+A⁻¹ a a = X at x; generalize √(X+_) = y; rw [pw.eq_1 X]; /-> X : ℝ;  x : 0 < X;  y : ℝ  ⊢ Z A * (pw s * (1 / (X * √X))) / (√(1 - bq A⁻¹ v v) * y / √X) = Z A * (1 / √(1 - bq A⁻¹ v v)) * (pw s / X / y) -/ field_simp
section
variable (F : Facts)
include F
lemma Bpd {j s} (h : j < N) (l : s < 2) : (Bm j s).PosDef := by
  have : (Bm j 0).PosDef := by
    have e : Bm j 0 = M3 (Numerics.L j)*(M3 (Numerics.L j))ᴴ := by ext a b; /-> a b : Fin 3  ⊢ Bm j 0 a b = (M3 (Numerics.L j) * (M3 (Numerics.L j))ᴴ) a b -/ simp [Bm, M3, Numerics.B, pe, Matrix.mul_apply, Finset.sum_range]
    have p : (Bm j 0).PosSemidef := e ▸ Matrix.posSemidef_self_mul_conjTranspose _
    rw [p.posDef_iff_det_ne_zero, Bm, M3_det]; /-> ⊢ dt (Numerics.B j 0) ≠ 0 -/ exact (F.2.2.2.2.2.2.2.2.2.2.2.2.2.1.1 j h).ne'
  interval_cases s; exact this; rw [Bm1]; /-> l : 1 < 2  ⊢ (Matrix.submatrix (Bm j 0) ⇑(Equiv.swap 0 1) ⇑(Equiv.swap 0 1)).PosDef -/ exact this.submatrix (Equiv.injective _)
lemma Apd {j s} (h : j < N) (l : s < 2) : (Am j s).PosDef := Am_eq j s ▸ (Bpd F h l).inv
lemma Vok {j s e} (h : j < N) (l : s < 2) (m : e ∈ Finset.range 6) : (r1 (Bm j s) (-1) (Vm j s e)).PosSemidef := by
  have := vv_ok (Bpd F h two_pos) (wv0 m); rw [← Vm0] at this
  --> this : Matrix.PosSemidef (r1 (Bm j 0) (-1) (Vm j 0 e))
  interval_cases s; exact this; rw [Bm1, Vm1]; /-> l : 1 < 2  ⊢ Matrix.PosSemidef (r1 (Matrix.submatrix (Bm j 0) ⇑(Equiv.swap 0 1) ⇑(Equiv.swap 0 1)) (-1) (Vm j 0 e ∘ ⇑(Equiv.swap 0 1))) -/ exact this.submatrix (Equiv.swap 0 1)
lemma gp_ap {j} (h : j < N) (x) : gp j x = pB j*G (Am j 0) x := by rw [gp, H_Gs (Bpd F h two_pos), ← Am_eq, Bm, M3_det]; /-> ⊢ pw (dt (Numerics.B j 0)) * G (Am j 0) x = pB j * G (Am j 0) x -/ rfl
lemma H_gp {j} (h : j < N) (x) : H (gp j) x = G (Bm j 0) x := by rw [gp, HH, Gs_ap (Bpd F h two_pos)]
lemma Xi_ap (t x) : Xi t x = ∑ j ∈ Finset.range N, (cf t j*pB j*G (Am j 0) x-cf t j*pB j*G (Am j 1) x) := by
  rw [Xi, ssum]; refine Finset.sum_congr rfl fun j m => ?_; simp [sw, gp_ap F (Finset.mem_range.1 m), GA1]; /-> j : ℕ;  m : j ∈ Finset.range N  ⊢ cf t j * (pB j * G (Am j 0) x - pB j * G (Am j 0) (swe x)) = cf t j * pB j * G (Am j 0) x - cf t j * pB j * G (Am j 0) (swe x) -/ ring
lemma H_Xi (t x) : H (Xi t) x = ∑ j ∈ Finset.range N, (cf t j*G (Bm j 0) x-cf t j*G (Bm j 1) x) := by
  rw [Xi, map_sum, ssum]; refine Finset.sum_congr rfl fun j m => ?_; rw [map_smul, map_sub, H_sw]; simp [sw, H_gp F (Finset.mem_range.1 m), GB1]; /-> j : ℕ;  m : j ∈ Finset.range N  ⊢ cf t j * (G (Bm j 0) x - G (Bm j 0) (swe x)) = cf t j * G (Bm j 0) x - cf t j * G (Bm j 0) (swe x) -/ ring
lemma Xi_rf (t k) : rf k (Xi t) = Xi t := by ext x; /-> x : X 3  ⊢ ((rf k) (Xi t)) x = (Xi t) x -/ simp only [rf, pb_ap, Xi_ap F, G_eq, rfe_ap, LinearIsometryEquiv.inner_map_map]
lemma qq0 (t k) {w : Space → ℝ} (h : ∀ A : Mt 3, A.PosDef → ∀ a, HI (fun x => w (x a)*G A x) (Z A*ek k (A⁻¹ a a))) : HI (fun p => (∑ a, w (p a))*H (Xi t) p^2) (qq t 0 k) := by
  simp only [H_Xi F]
  --> ⊢ HI (fun p => (∑ a, w (p a)) * (∑ j ∈ Finset.range N, (cf t j * G (Bm j 0) p - cf t j * G (Bm j 1) p)) ^ 2) (qq t 0 k)
  refine SQ (fun j s x => cf t j*G (Bm j s) x) (m := fun i j s => cf t i*cf t j*el 0 k i j s) (by simp [Fin.sum_univ_three, swe_ap, add_comm]) (by simp [GB1]) fun i p j q s l =>
    ((HI.fs (h _ ((Bpd F p two_pos).add (Bpd F q l)))).mul (cf t i*cf t j)).cg (fun x => by rw [← Finset.sum_mul, G_add]; ring) ?_
  --> i : ℕ;  p : i < N;  j : ℕ;  q : j < N;  s : ℕ;  l : s < 2
  --> ⊢ cf t i * cf t j * ∑ i_1, Z (Bm i 0 + Bm j s) * ek k ((Bm i 0 + Bm j s)⁻¹ i_1 i_1) = cf t i * cf t j * el 0 k i j s
  rw [← Finset.mul_sum, show Bm i 0+Bm j s = M3 fun a b => Numerics.B i 0 a b+Numerics.B j s a b from rfl, M3_inv, M3_Z]; /-> ⊢ cf t i * cf t j * (sp ^ 9 * pw (dt fun a b => Numerics.B i 0 a b + Numerics.B j s a b) * ∑ i_1, ek k (M3 (fun a b => adj (fun a b => Numerics.B i 0 a b + Numerics.B j s a b) a b / dt fun a b => Numerics.B i 0 a b + Numerics.B j s a b) i_1 i_1)) = cf t i * cf t j * el 0 k i j s -/ rfl
lemma qqN (t) : ip (Xi t) (Xi t) = qq t 0 0 := by
  rw [← H_ip]; /-> ⊢ (ip (H (Xi t))) (H (Xi t)) = qq t 0 0 -/ exact (hI _ _).eq (qq0 F t 0 (w := fun _ => 1/3) fun A h a => ((hG h).mul _).cg (fun _ => rfl) (mul_comm _ _)) (by simp [sq])
lemma qqT : HI (fun p : X 3 => (∑ a, Ex 1 (‖p a‖^2))*H (Xi 0) p^2) (qq 0 0 1) := qq0 F 0 1 (w := fun p => Ex 1 (‖p‖^2)) fun A h a =>
  (((hG h).mul (n0 1)).add (HI.sum fun l m => (G_g1 h (ns0 F (q := 1) (by omega) m).le a).mul (nw 1 l))).cg (by simp [Ex, add_mul, Finset.sum_mul, gx_g1, mul_assoc])
    (by simp [ek, Npw, mul_add, Finset.mul_sum, mul_left_comm, mul_comm])
lemma qqU (k) (p : 1 < k) (l : k < 6) : HI (fun p : X 3 => (∑ a, uu k (‖p a‖^2))*H (Xi 0) p^2) (qq 0 0 k) := qq0 F 0 k (w := fun p => uu k (‖p‖^2)) fun A h a => by
  --> ⊢ HI (fun x => uu k (‖x a‖ ^ 2) * G A x) (Z A * ek k (A⁻¹ a a))
  refine (((((hG h).mul (ue k 0)).add ((G_r2 h a).mul (ue k 1))).add ((G_r4 h a).mul (ue k 2))).add (HI.ff F l (hG h) fun s p => G_g1 h p a)).cg (fun x => by rw [uu]; ring) ?_
  --> ⊢ ue k 0 * Z A + ue k 1 * (Z A * (3 * A⁻¹ a a)) + ue k 2 * (Z A * (15 * A⁻¹ a a ^ 2)) + ∑ j ∈ Finset.range (nf k), fc k j 0 * (Z A - Z A * pw (1 + fc k j 1 * A⁻¹ a a) - Z A * pw (1 + fc k j 2 * A⁻¹ a a) + Z A * pw (1 + (fc k j 1 + fc k j 2) * A⁻¹ a a)) = Z A * ek k (A⁻¹ a a)
  rw [ek, if_neg (by omega), if_neg (by omega), eu, mul_add (Z A), Finset.mul_sum, Npw]; congr 1; ring; congr! 1; /-> a✝ : x✝ ∈ Finset.range (nf k)  ⊢ fc k x✝ 0 * (Z A - Z A * pw (1 + fc k x✝ 1 * A⁻¹ a a) - Z A * pw (1 + fc k x✝ 2 * A⁻¹ a a) + Z A * pw (1 + (fc k x✝ 1 + fc k x✝ 2) * A⁻¹ a a)) = Z A * (fc k x✝ 0 * (1 - pw (1 + fc k x✝ 1 * A⁻¹ a a) - pw (1 + fc k x✝ 2 * A⁻¹ a a) + pw (1 + (fc k x✝ 1 + fc k x✝ 2) * A⁻¹ a a))) -/ ring
lemma qqV (t) (k : ℕ) : Vs (Xi t) (Xi t)-k*∑ i, Wf (fun x => ir (x i)) (Xi t) (Xi t) = qq t 1 k := by
  refine ((hVs _ _).sub ((HI.fs fun i => hW (irw.ev i) _ _).mul _)).eq (SQ (w := fun x => ∑ e ∈ Finset.range 6, (if e < 3 then -(k:ℝ) else 1)*ir (lw (wv e) x))
    (fun j s x => cf t j*pB j*G (Am j s) x) (m := fun i j s => cf t i*cf t j*el 1 k i j s) (fun x => ?_) (by simp [GA1]) fun i p j q s l => ?_) fun x => ?_
  --> x : X 3
  --> ⊢ ∑ e ∈ Finset.range 6, (if e < 3 then -↑k else 1) * ir (lw (wv e) (swe x)) = ∑ e ∈ Finset.range 6, (if e < 3 then -↑k else 1) * ir (lw (wv e) x)
  · simp [sr6, lwv, swe_ap, ir_s (x 1) (x 0)]; /-> ⊢ -(↑k * ir (x 1)) + -(↑k * ir (x 0)) + -(↑k * ir (x 2)) + ir (x 0 - x 2) + ir (x 1 - x 2) = -(↑k * ir (x 0)) + -(↑k * ir (x 1)) + -(↑k * ir (x 2)) + ir (x 1 - x 2) + ir (x 0 - x 2) -/ ring
  --> i : ℕ;  p : i < N;  j : ℕ;  q : j < N;  s : ℕ;  l : s < 2
  --> ⊢ HI (fun x => (∑ e ∈ Finset.range 6, (if e < 3 then -↑k else 1) * ir (lw (wv e) x)) * (cf t i * pB i * G (Am i 0) x * (cf t j * pB j * G (Am j s) x))) (cf t i * cf t j * el 1 k i j s)
  · refine ((HI.sum fun e m => (G_ir ((Apd F p two_pos).add (Apd F q l)) (wv0 m)).mul (if e < 3 then -(k:ℝ) else 1)).mul (cf t i*cf t j*pB i*pB j)).cg (fun x => by simp only [sr6, G_add]; ring) ?_
    --> ⊢ cf t i * cf t j * pB i * pB j * ∑ i_1 ∈ Finset.range 6, (if i_1 < 3 then -↑k else 1) * (Z (Am i 0 + Am j s) * (2 / sp / √(bq (Am i 0 + Am j s)⁻¹ (wv i_1) (wv i_1)))) = cf t i * cf t j * el 1 k i j s
    have e : el 1 k i j s = Z (Am i 0+Am j s)*(pB i*pB j*∑ e ∈ Finset.range 6, (if e < 3 then -(k:ℝ) else 1)*(2/sp/√(bq (Am i 0+Am j s)⁻¹ (wv e) (wv e)))) := by
      rw [show Am i 0+Am j s = M3 fun a b => Numerics.A i 0 a b+Numerics.A j s a b from rfl, M3_inv, M3_Z]; simp only [wv, M3_bq]; /-> ⊢ el 1 k i j s = sp ^ 9 * pw (dt fun a b => Numerics.A i 0 a b + Numerics.A j s a b) * (pB i * pB j * ∑ x ∈ Finset.range 6, (if x < 3 then -↑k else 1) * (2 / sp / √(∑ a ∈ Finset.range 3, ∑ b ∈ Finset.range 3, ww x a * ((adj (fun a b => Numerics.A i 0 a b + Numerics.A j s a b) a b / dt fun a b => Numerics.A i 0 a b + Numerics.A j s a b) * ww x b)))) -/ rfl
    simp only [e, sr6]; ring
  --> x : X 3
  --> ⊢ (ir (x 1 - x 2) + ir (x 0 - x 2) + ir (x 0 - x 1)) * ((Xi t) x * (Xi t) x) - ↑k * ∑ i, ir (x i) * ((Xi t) x * (Xi t) x) = (∑ e ∈ Finset.range 6, (if e < 3 then -↑k else 1) * ir (lw (wv e) x)) * (∑ i ∈ Finset.range N, (cf t i * pB i * G (Am i 0) x - cf t i * pB i * G (Am i 1) x)) ^ 2
  · rw [← Xi_ap F]; simp [sr6, lwv, Fin.sum_univ_three]; /-> ⊢ … - ↑k * (ir (x 0) * ((Xi t) x * (Xi t) x) + ir (x 1) * ((Xi t) x * (Xi t) x) + ir (x 2) * ((Xi t) x * (Xi t) x)) = (-(↑k * ir (x 0)) + -(↑k * ir (x 1)) + -(↑k * ir (x 2)) + ir (x 1 - x 2) + ir (x 0 - x 2) + ir (x 0 - x 1)) * (Xi t) x ^ 2 -/ ring
lemma rp_ok {i j s t} (hi : i < N) (hj : j < N) (hs : s < 2) (ht : 0 ≤ t) : HI (fun p : X 3 => g1 t (p 0)*g1 t (p 1)*g1 t (p 2)*(Rr i 0 p*Rr j s p)) (rp t i j s) := by
  unfold rp; extract_lets M ad d C Y Fa Fh tt v u r w tv side
  --> M ad : ℕ → ℕ → ℝ;  d : ℝ;  C Y Fa Fh : ℕ → ℕ → ℝ;  tt v u : ℕ → ℕ → ℕ → ℝ;  r w : ℕ → ℕ → ℝ
  --> tv : ℕ → ℝ → ℝ;  side : ℕ → ℝ → ℝ → ℝ  ⊢ (long)
  have zr (e f) (q : ℝ) (h : q = v 0 e 0*u 1 f 0+v 0 e 1*u 1 f 1+v 0 e 2*u 1 f 2) : (if i = j ∧ s = 1 ∧ t = 0 ∧ (e = 2 ∧ f = 5 ∨ e = 5 ∧ f = 2) then 0 else q) = q := by
    refine ite_eq_right_iff.2 fun ⟨a,b,c,k⟩ => ?_
    --> x✝ : i = j ∧ s = 1 ∧ t = 0 ∧ (e = 2 ∧ f = 5 ∨ e = 5 ∧ f = 2);  a : i = j;  b : s = 1;  c : t = 0
    --> k : e = 2 ∧ f = 5 ∨ e = 5 ∧ f = 2  ⊢ 0 = q
    have s1 (a b) : Numerics.B j 1 a b = Numerics.B j 0 (pe 1 a) (pe 1 b) := rfl
    have s2 (a b) : Numerics.B j 0 a b = Numerics.B j 0 b a := by simp only [Numerics.B, mul_comm]
    clear_value d
    rcases k with ⟨rfl,rfl⟩|⟨rfl,rfl⟩ <;> rw [h] <;> simp only [u,v,C,ad,M,a,b,c,s1] <;> simp [Numerics.V, sr3, ww, pe, s2 1 0, s2 2 0, s2 2 1] <;> ring
  simp only [zr _ _ _ rfl]; clear zr
  obtain ⟨A,hA⟩ : ∃ A, A = M3 M := ⟨_,rfl⟩
  have eA : A = Bm i 0+Bm j s+.diagonal fun _ => t := by ext a b; /-> a b : Fin 3  ⊢ A a b = (Bm i 0 + Bm j s + Matrix.diagonal fun x => t) a b -/ simp [hA, M3, M, Bm, Matrix.diagonal_apply, Fin.ext_iff]
  --> eA : A = Bm i 0 + Bm j s + Matrix.diagonal fun x => t  ⊢ (long)
  have eZ : Numerics.sp^9*Numerics.pw d = Z A := hA ▸ (M3_Z M).symm
  have eC : A⁻¹ = M3 C := hA ▸ M3_inv M
  rw [eZ]; clear eZ hA; clear_value C; clear d ad M
  have eC' (a b : Fin 3) : A⁻¹ a b = C a b := by rw [eC]; /-> ⊢ M3 C a b = C ↑a ↑b -/ rfl
  have D : (Matrix.diagonal fun _ : Fin 3 => t).PosSemidef := .diagonal fun _ => ht
  --> D : (Matrix.diagonal fun x => t).PosSemidef  ⊢ (long)
  have Bi := Bpd F hi two_pos; have Bj := Bpd F hj hs
  --> Bi : Matrix.PosDef (Bm i 0);  Bj : Matrix.PosDef (Bm j s)  ⊢ (long)
  have h : A.PosDef := eA ▸ (Bi.add Bj).add_posSemidef D
  have v0 (e) : V3 (v 0 e) = Vm i 0 e := rfl
  have v1 (e) : V3 (v 1 e) = Vm j s e := rfl
  have o0 {e} (m : e ∈ Finset.range 6) : (r1 A (-1) (V3 (v 0 e))).PosDef := by
    convert (Bj.add_posSemidef (Vok F hi two_pos m)).add_posSemidef D using 1; simp only [eA, r1, v0]; /-> ⊢ (Bm i 0 + Bm j s + Matrix.diagonal fun x => t) + -1 • Matrix.vecMulVec (Vm i 0 e) (Vm i 0 e) = Bm j s + (Bm i 0 + -1 • Matrix.vecMulVec (Vm i 0 e) (Vm i 0 e)) + Matrix.diagonal fun x => t -/ abel
  have o1 {e} (m : e ∈ Finset.range 6) : (r1 A (-1) (V3 (v 1 e))).PosDef := by
    convert (Bi.add_posSemidef (Vok F hj hs m)).add_posSemidef D using 1; simp only [eA, r1, v1]; /-> ⊢ (Bm i 0 + Bm j s + Matrix.diagonal fun x => t) + -1 • Matrix.vecMulVec (Vm j s e) (Vm j s e) = Bm i 0 + (Bm j s + -1 • Matrix.vecMulVec (Vm j s e) (Vm j s e)) + Matrix.diagonal fun x => t -/ abel
  have o2 {e f} (m : e ∈ Finset.range 6) (n : f ∈ Finset.range 6) (x) (l : x ∈ U01) : (r1 (r1 A (-x^2) (V3 (v 1 f))) (-1) (V3 (v 0 e))).PosDef := by
    convert (((Bj.smul (u01 l)).add_posSemidef ((Vok F hj hs n).smul (sq_nonneg x))).add_posSemidef (Vok F hi two_pos m)).add_posSemidef D using 1 <;> try rfl
    --> ⊢ r1 (r1 A (-x ^ 2) (V3 (v 1 f))) (-1) (V3 (v 0 e)) = (1 - x ^ 2) • Bm j s + x ^ 2 • r1 (Bm j s) (-1) (Vm j s f) + r1 (Bm i 0) (-1) (Vm i 0 e) + Matrix.diagonal fun x => t
    simp only [eA, r1, v0, v1]; /-> ⊢ (Bm i 0 + Bm j s + Matrix.diagonal fun x => t) + -x ^ 2 • Matrix.vecMulVec (Vm j s f) (Vm j s f) + -1 • Matrix.vecMulVec (Vm i 0 e) (Vm i 0 e) = (1 - x ^ 2) • Bm j s + x ^ 2 • (Bm j s + -1 • Matrix.vecMulVec (Vm j s f) (Vm j s f)) + (Bm i 0 + -1 • Matrix.vecMulVec (Vm i 0 e) (Vm i 0 e)) + Matrix.diagonal fun x => t -/ module
  clear_value v
  have eu (z e) (a : Fin 3) : (A⁻¹ *ᵥ V3 (v z e)) a = u z e a := by simp [eC', Matrix.mulVec, dotProduct, Fin.sum_univ_three, V3, u]
  have eb (y e z f) : bq A⁻¹ (V3 (v y e)) (V3 (v z f)) = v y e 0*u z f 0+v y e 1*u z f 1+v y e 2*u z f 2 := by simp only [bq, dotProduct, eu, Fin.sum_univ_three]; /-> ⊢ V3 (v y e) 0 * u z f ↑0 + V3 (v y e) 1 * u z f ↑1 + V3 (v y e) 2 * u z f ↑2 = … -/ rfl
  have er (z e) : 1/√(1-bq A⁻¹ (V3 (v z e)) (V3 (v z e))) = r z e := by rw [eb]
  have n {l} (m : l ∈ Finset.range (nn 2)) := ns0 F (q := 2) (by omega) m
  --> n : ∀ {l : ℕ}, l ∈ Finset.range (nn 2) → 0 < ns 2 l  ⊢ (long)
  obtain ⟨P,hP⟩ : ∃ P : X 3 → Fin 3 → ℝ, ∀ p a, ∑ l ∈ Finset.range (nn 2), nw 2 l*g1 (ns 2 l) (p a) = P p a := ⟨_, fun _ _ => rfl⟩
  have T1 (a : Fin 3) : HI (fun p => G A p*P p a) (Z A*∑ l ∈ Finset.range (nn 2), Fh a l) := by
    simp only [← hP, Finset.mul_sum]; /-> ⊢ HI (fun p => ∑ i ∈ Finset.range (nn 2), G A p * (nw 2 i * g1 (ns 2 i) (p a))) (∑ i ∈ Finset.range (nn 2), Z A * Fh (↑a) i) -/ exact HI.sum fun l m => ((G_g1 h (n m).le a).mul (nw 2 l)).cg (fun _ => by ring) (by rw [pw1 (n m), eC']; simp only [Fh, Fa, Y, ws, iv, Npw, pw, div_eq_mul_inv, mul_inv]; /-> l : ℕ;  m : l ∈ Finset.range (nn 2)  ⊢ nw 2 l * (Z A * (1 * ((ns 2 l)⁻¹ * (√(ns 2 l))⁻¹) * (1 * ((1 * (ns 2 l)⁻¹ + C ↑a ↑a)⁻¹ * (√(1 * (ns 2 l)⁻¹ + C ↑a ↑a))⁻¹)))) = Z A * (nw 2 l * (1 * ((ns 2 l)⁻¹ * (√(ns 2 l))⁻¹)) * (1 * (ns 2 l)⁻¹ + C ↑a ↑a)⁻¹ * (√(1 * (ns 2 l)⁻¹ + C ↑a ↑a))⁻¹) -/ ring)
  have T2 (a b : Fin 3) {l k} (m : l ∈ Finset.range (nn 2)) (q : k ∈ Finset.range (nn 2)) : HI (fun p => G A p*(nw 2 l*g1 (ns 2 l) (p a)*(nw 2 k*g1 (ns 2 k) (p b)))) (Z A*(Fh a l*w32 (ws k) (Y b k-C a b^2/Y a l))) :=
    ((G_TT h (n m) (n q) a b).mul (nw 2 l*nw 2 k)).cg (fun _ => by ring) (by simp only [eC', Fh, Fa, Y, ws, iv, Npw, w32, pw, div_eq_mul_inv, mul_inv]; /-> a b : Fin 3;  l k : ℕ;  m : l ∈ Finset.range (nn 2);  q : k ∈ Finset.range (nn 2)  ⊢ (long) -/ ring)
  have T3 (a b : Fin 3) (x : a.1 ≠ b.1) : HI (fun p => 2*(G A p*(P p a*P p b))) (Z A*∑ l ∈ Finset.range (nn 2), tt a b l) := by
    simp only [← hP, Finset.sum_mul_sum]; simp only [tt, if_neg x, Finset.mul_sum]
    --> ⊢ HI (fun p => ∑ x ∈ Finset.range (nn 2), ∑ i ∈ Finset.range (nn 2), 2 * (G A p * (nw 2 x * g1 (ns 2 x) (p a) * (nw 2 i * g1 (ns 2 i) (p b))))) (∑ x ∈ Finset.range (nn 2), ∑ i ∈ Finset.range (nn 2), Z A * (Fh (↑a) x * (2 * w32 (ws i) (Y (↑b) i - C ↑a ↑b ^ 2 / Y (↑a) x))))
    exact HI.sum fun l m => HI.sum fun k q => ((T2 a b m q).mul 2).cg (fun _ => rfl) (by ring)
  have T4 (a : Fin 3) : HI (fun p => G A p*(P p a*P p a)) (Z A*∑ l ∈ Finset.range (nn 2), tt a a l) := by
    simp only [← hP, tri]; simp only [tt, reduceIte, Finset.sum_range_succ, mul_add, Finset.mul_sum]
    exact HI.sum fun l m => (HI.sum fun k q => ((T2 a a m (k := k) (by simp at m q ⊢; omega)).mul 2).cg (fun _ => by rw [dn, if_neg (Finset.mem_range.1 q).ne]; ring) (by ring)).add ((T2 a a m m).cg (by simp [dn]) rfl)
  have TV {z e} (o : (r1 A (-1) (V3 (v z e))).PosDef) (a : Fin 3) : HI (fun p => G A p*Dw (V3 (v z e)) p*P p a) (Z A*r z e*tv a ((u z e a*r z e)^2)) := by
    simp only [← hP, tv, Finset.mul_sum]; /-> ⊢ HI (fun p => ∑ i ∈ Finset.range (nn 2), G A p * Dw (V3 (v z e)) p * (nw 2 i * g1 (ns 2 i) (p a))) (∑ i ∈ Finset.range (nn 2), Z A * r z e * (Fa (↑a) i / √(Y (↑a) i + (u z e ↑a * r z e) ^ 2))) -/ exact HI.sum fun l m => ((G_TV h (n m) o a).mul (nw 2 l)).cg (fun _ => by ring) (by rw [er, eu, eC']; simp only [Fa, Y, ws, iv, Npw]; /-> l : ℕ;  m : l ∈ Finset.range (nn 2)  ⊢ nw 2 l * (Z A * r z e * (pw (ns 2 l) / (1 / ns 2 l + C ↑a ↑a) / √(1 / ns 2 l + C ↑a ↑a + (u z e ↑a * r z e) ^ 2))) = Z A * r z e * (nw 2 l * pw (ns 2 l) / (1 / ns 2 l + C ↑a ↑a) / √(1 / ns 2 l + C ↑a ↑a + (u z e ↑a * r z e) ^ 2)) -/ ring)
  have SD (z k) (o : ∀ {e}, e ∈ Finset.range 6 → (r1 A (-1) (V3 (v z e))).PosDef) (c : ∀ e, w z e = zz k e*r z e) (x y) :
      HI (fun p => G A p*(x+y*∑ a, P p a)*∑ e ∈ Finset.range 6, zz k e*Dw (V3 (v z e)) p) (Z A*side z x y) := by
    simp only [side, Finset.mul_sum (Finset.range 6)]
    --> ⊢ HI (fun p => ∑ i ∈ Finset.range 6, G A p * (x + y * ∑ a, P p a) * (zz k i * Dw (V3 (v z i)) p)) (∑ i ∈ Finset.range 6, Z A * (w z i * (x + y * ∑ a ∈ Finset.range 3, tv a ((u z i a * r z i) ^ 2))))
    refine HI.sum fun e m => ((((G_D h (o m)).mul x).add ((HI.fs (TV (o m))).mul y)).mul (zz k e)).cg (fun _ => by rw [← Finset.mul_sum]; ring) ?_
    --> e : ℕ;  m : e ∈ Finset.range 6
    --> ⊢ zz k e * (x * (Z A / √(1 - bq A⁻¹ (V3 (v z e)) (V3 (v z e)))) + y * ∑ i, Z A * r z e * tv (↑i) ((u z e ↑i * r z e) ^ 2)) = Z A * (w z e * (x + y * ∑ a ∈ Finset.range 3, tv a ((u z e a * r z e) ^ 2)))
    rw [← Finset.mul_sum, c, Finset.sum_range, div_eq_mul_one_div, er]; /-> ⊢ zz k e * (x * (Z A * r z e) + y * (Z A * r z e * ∑ i, tv (↑i) ((u z e ↑i * r z e) ^ 2))) = Z A * (zz k e * r z e * (x + y * ∑ i, tv (↑i) ((u z e ↑i * r z e) ^ 2))) -/ ring
  have VV : HI (fun p => G A p*((∑ e ∈ Finset.range 6, zz i e*Dw (V3 (v 0 e)) p)*∑ e ∈ Finset.range 6, zz j e*Dw (V3 (v 1 e)) p))
      (Z A*∑ e ∈ Finset.range 6, w 0 e*∑ f ∈ Finset.range 6, w 1 f*Numerics.asq ((v 0 e 0*u 1 f 0+v 0 e 1*u 1 f 1+v 0 e 2*u 1 f 2)*r 0 e*r 1 f)) := by
    simp only [Finset.sum_mul_sum]; simp only [Finset.mul_sum]
    --> ⊢ HI (fun p => ∑ x ∈ Finset.range 6, ∑ i_1 ∈ Finset.range 6, G A p * (zz i x * Dw (V3 (v 0 x)) p * (zz j i_1 * Dw (V3 (v 1 i_1)) p))) (∑ x ∈ Finset.range 6, ∑ i ∈ Finset.range 6, Z A * (w 0 x * (w 1 i * Numerics.asq ((v 0 x 0 * u 1 i 0 + v 0 x 1 * u 1 i 1 + v 0 x 2 * u 1 i 2) * r 0 x * r 1 i))))
    refine HI.sum fun e m => HI.sum fun f q => ((G_DD h (o0 m) (o1 q) (o2 m q)).mul (zz i e*zz j f)).cg (fun _ => by ring) ?_
    --> e : ℕ;  m : e ∈ Finset.range 6;  f : ℕ;  q : f ∈ Finset.range 6
    --> ⊢ zz i e * zz j f * (Z A / √(1 - bq A⁻¹ (V3 (v 0 e)) (V3 (v 0 e))) / √(1 - bq A⁻¹ (V3 (v 1 f)) (V3 (v 1 f))) * asq (bq A⁻¹ (V3 (v 0 e)) (V3 (v 1 f)) / √(1 - bq A⁻¹ (V3 (v 0 e)) (V3 (v 0 e))) / √(1 - bq A⁻¹ (V3 (v 1 f)) (V3 (v 1 f))))) = Z A * (w 0 e * (w 1 f * Numerics.asq ((v 0 e 0 * u 1 f 0 + v 0 e 1 * u 1 f 1 + v 0 e 2 * u 1 f 2) * r 0 e * r 1 f)))
    rw [show Numerics.asq = asq from rfl, show w 0 e = zz i e*r 0 e from rfl, show w 1 f = zz j f*r 1 f from rfl, ← eb, ← er, ← er]; simp only [mul_one_div]; /-> ⊢ … = Z A * (zz i e / √(1 - bq A⁻¹ (V3 (v 0 e)) (V3 (v 0 e))) * (zz j f / √(1 - bq A⁻¹ (V3 (v 1 f)) (V3 (v 1 f))) * asq (bq A⁻¹ (V3 (v 0 e)) (V3 (v 1 f)) / √(1 - bq A⁻¹ (V3 (v 0 e)) (V3 (v 0 e))) / √(1 - bq A⁻¹ (V3 (v 1 f)) (V3 (v 1 f)))))) -/ ring
  refine (((((((hG h).mul (dd i*dd j)).add ((HI.fs T1).mul (dd i*cf 0 j+dd j*cf 0 i))).add (((((HI.fs T4).add (T3 1 0 (by decide))).add (T3 2 0 (by decide))).add (T3 2 1 (by decide))).mul (cf 0 i*cf 0 j))).add
    (SD 0 i o0 (fun _ => rfl) (dd j) (cf 0 j))).add (SD 1 j o1 (fun _ => rfl) (dd i) (cf 0 i))).add VV).cg (fun p => ?_) ?_
  --> p : X 3  ⊢ (long)
  · simp only [Rr, hP, v0, v1, eA, G_add, G_diag, Fin.prod_univ_three, Fin.sum_univ_three]; ring
  · generalize (∑ e ∈ Finset.range 6, w 0 e*_ : ℝ) = q
    --> q : ℝ  ⊢ (long)
    simp only [Finset.sum_range_succ, Finset.sum_range_zero, Fin.sum_univ_three, Fin.val_zero, Fin.val_one, Fin.val_two]; ring
lemma rK_ok : HI (fun p => Kk p*(∑ j ∈ Finset.range N, (Rr j 0 p-Rr j 1 p))^2) Numerics.rK :=
  SQ Rr (m := fun i j s => ∑ m ∈ Finset.range nk, kw m*rp (kt m) i j s) (by simp [Kk, swe_ap, mul_comm]) Rr1 fun i p j q s l => by
    --> ⊢ HI (fun x => Kk x * (Rr i 0 x * Rr j s x)) (∑ m ∈ Finset.range nk, kw m * rp (kt m) i j s)
    simp only [Kk, Finset.sum_mul]; /-> ⊢ HI (fun x => ∑ i_1 ∈ Finset.range nk, kw i_1 * (g1 (kt i_1) (x 0) * g1 (kt i_1) (x 1) * g1 (kt i_1) (x 2)) * (Rr i 0 x * Rr j s x)) … -/ exact HI.sum fun m k => ((rp_ok F p q l (F.2.2.2.2.2.2.2.2.2.2.2.1.1 m (by simpa using k)).1).mul _).cg (fun _ => by ring) rfl
lemma resid {g} (a : sw g = -g) : HI (fun p => H g p*(∑ j ∈ Finset.range N, (Rr j 0 p-Rr j 1 p)-(∑ a, (Ex 2 (‖p a‖^2)-c2-T (p a)))*H (Xi 0) p)) (qf T Numerics.E g (Xi 0)+Wd DE g (Xi 1)) := by
  rw [Xi_r (qf_sw kT _) a, Xi_r (Wd_sw _) a]
  --> ⊢ HI … (2 * ∑ j ∈ Finset.range N, cf 0 j * ((qf T Numerics.E) g) (gp j) + 2 * ∑ j ∈ Finset.range N, cf 1 j * ((Wd DE) g) (gp j))
  simp only [H_Xi F, Finset.mul_sum, ← Finset.sum_sub_distrib, ← Finset.sum_add_distrib]
  --> ⊢ HI (fun p => ∑ i ∈ Finset.range N, (H g) p * (Rr i 0 p - Rr i 1 p - … * (cf 0 i * G (Bm i 0) p - cf 0 i * G (Bm i 1) p))) (∑ x ∈ Finset.range N, (2 * (cf 0 x * ((qf T Numerics.E) g) (gp x)) + 2 * (cf 1 x * ((Wd DE) g) (gp x))))
  refine HI.sum fun j m => ?_
  --> j : ℕ;  m : j ∈ Finset.range N
  --> ⊢ HI (fun p => (H g) p * (Rr j 0 p - Rr j 1 p - … * (cf 0 j * G (Bm j 0) p - cf 0 j * G (Bm j 1) p))) (2 * (cf 0 j * ((qf T Numerics.E) g) (gp j)) + 2 * (cf 1 j * ((Wd DE) g) (gp j)))
  rw [Finset.mem_range] at m
  --> m : j < N
  have A : HI (fun p => H g p*(Rr j 0 p-(∑ a, (Ex 2 (‖p a‖^2)-c2-T (p a)))*(cf 0 j*G (Bm j 0) p))) (cf 0 j*qf T Numerics.E g (gp j)+cf 1 j*Wd DE g (gp j)) := by
    refine (((HI.sum fun e q => (coulF (Bpd F m two_pos) (wv0 q) (wvw q) g).mul (if e < 3 then -26*cf 0 j else cf 0 j+cf 1 j)).add
      ((HI.fs fun i => hK (kT.p.wt.ev i) g (gp j)).mul (cf 0 j))).sub ((hI (H g) (H (gp j))).mul (cf 0 j*Numerics.E+cf 1 j*DE))).cg (fun p => ?_) ?_
    --> p : X 3
    --> ⊢ ∑ i ∈ Finset.range 6, (if i < 3 then -26 * cf 0 j else cf 0 j + cf 1 j) * ((H g) p * (G (Bm j 0) p * (2 / sp / √(bq (Bm j 0) (wv i) (wv i)) * Dw (vv (Bm j 0) (wv i)) p))) + cf 0 j * ∑ i, T (p i) * ((H g) p * (H (gp j)) p) - (cf 0 j * Numerics.E + cf 1 j * DE) * ((H g) p * (H (gp j)) p) = …
    · have b (e) : be j e = bq (Bm j 0) (wv e) (wv e) := (M3_bq _ _ _).symm
      simp only [Rr, H_gp F m, sr6, Fin.sum_univ_three, Ex, gx_g1, dd, zz, b, Vm0, Nsp]; ring
    --> ⊢ ∑ i ∈ Finset.range 6, (if i < 3 then -26 * cf 0 j else cf 0 j + cf 1 j) * ((Wf fun x => ir (lw (wv i) x)) g) (H (Gs (Bm j 0))) + cf 0 j * ∑ i, ((Kf fun x => T (x i)) g) (gp j) - (cf 0 j * Numerics.E + cf 1 j * DE) * (ip (H g)) (H (gp j)) = … + cf 1 j * ((Wd DE) g) (gp j)
    · have v : Vs g (gp j) = Wf (fun x => ir (x 1-x 2)) g (gp j)+Wf (fun x => ir (x 0-x 2)) g (gp j)+Wf (fun x => ir (x 0-x 1)) g (gp j) := rfl
      simp only [← gp.eq_1, sr6, lwv, qf_eq, Wd_eq, Hs_eq, v, H_ip, Fin.sum_univ_three, Nat.reduceLT, reduceIte]; ring
  refine (A.add (A.inv swe swi)).cg (fun p => ?_) (by ring)
  --> p : X 3
  --> ⊢ (H g) p * (Rr j 0 p - … * (cf 0 j * G (Bm j 0) p)) + (H g) (swe p) * (Rr j 0 (swe p) - (∑ a, (Ex 2 (‖swe p a‖ ^ 2) - c2 - T (swe p a))) * (cf 0 j * G (Bm j 0) (swe p))) = (H g) p * (Rr j 0 p - Rr j 1 p - (∑ a, (Ex 2 (‖p a‖ ^ 2) - c2 - T (p a))) * …)
  have s : H g (swe p) = -H g p := DFunLike.congr_fun (show sw (H g) = -H g by rw [← H_sw, a, map_neg]) p
  rw [s, Rr1, GB1]; simp [Fin.sum_univ_three, swe_ap]; ring
omit F in
lemma cx_ok {A : Mt 3} (h : A.PosDef) {x y z u v w a : ℝ} (e : A = !![x,u,v;u,y,w;v,w,z+a]) :
    A.det = (x*y-u*u)*z+2*u*v*w-x*w*w-y*v*v+(x*y-u*u)*a ∧
    HI (fun p : X 3 => (ir (p 1-p 2)+ir (p 0-p 2)+ir (p 0-p 1))*G A p) (2*sp^8*(1/√(x*z-v*v+(x*y-u*u)-2*(u*v-x*w)+x*a)+1/√(y*z-w*w+(x*y-u*u)-2*(u*w-y*v)+y*a)+1/√((x+y+2*u)*z-(v+w)^2+(x+y+2*u)*a))/A.det) := by
  refine ⟨by simp [e, Matrix.det_fin_three]; ring, ?_⟩
  --> ⊢ HI (fun p => (ir (p 1 - p 2) + ir (p 0 - p 2) + ir (p 0 - p 1)) * G A p) (2 * sp ^ 8 * (1 / √(x * z - v * v + (x * y - u * u) - 2 * (u * v - x * w) + x * a) + 1 / √(y * z - w * w + (x * y - u * u) - 2 * (u * w - y * v) + y * a) + 1 / √((x + y + 2 * u) * z - (v + w) ^ 2 + (x + y + 2 * u) * a)) / Matrix.det A)
  have d := h.det_pos; have := sp_pos
  --> d : 0 < Matrix.det A;  this : 0 < sp
  have k (i) (m : i ∈ Finset.range 6) (q) (l : bq A.adjugate (wv i) (wv i) = q) : HI (fun p => ir (lw (wv i) p)*G A p) (2*sp^8*(1/√q)/A.det) := (G_ir h (wv0 m)).cg (fun _ => rfl) (by
    --> i : ℕ;  m : i ∈ Finset.range 6;  q : ℝ;  l : bq (Matrix.adjugate A) (wv i) (wv i) = q
    --> ⊢ Z A * (2 / sp / √(bq A⁻¹ (wv i) (wv i))) = 2 * sp ^ 8 * (1 / √q) / Matrix.det A
    rw [show bq A⁻¹ (wv i) (wv i) = q/A.det by simp [← l, bq, Matrix.inv_def, Matrix.smul_mulVec, div_eq_inv_mul], sqrt_div' _ d.le, Z, pw]; field_simp; try ring)
  refine (((k 3 (by simp) (x*z-v*v+(x*y-u*u)-2*(u*v-x*w)+x*a) ?_).add (k 4 (by simp) (y*z-w*w+(x*y-u*u)-2*(u*w-y*v)+y*a) ?_)).add (k 5 (by simp) ((x+y+2*u)*z-(v+w)^2+(x+y+2*u)*a) ?_)).cg (fun p => by simp only [lwv]; ring) (by ring)
  --> ⊢ bq (Matrix.adjugate A) (wv 3) (wv 3) = x * z - v * v + (x * y - u * u) - 2 * (u * v - x * w) + x * a
  all_goals simp [e, bq_eq, Fin.sum_univ_three, wv, V3, ww]; ring
lemma xr_ok {n} (h : n < N) : ip (Ph (oa 4 0) (oa 4 1)) (gp n) = xr 0 n ∧ Vs (Ph (oa 4 0) (oa 4 1)) (gp n) = xr 1 n := by
  have e := ea0 F (g := 4) (by omega)
  --> e : ∀ i < no 4, 0 < ea 4 i
  have A := Apd F h two_pos
  --> A : Matrix.PosDef (Am n 0)
  have p {i j k} (a : i ∈ Finset.range (no 4)) (b : j ∈ Finset.range (no 4)) (c : k ∈ Finset.range (no 4)) : (Am n 0+.diagonal ![ea 4 i,ea 4 j,ea 4 k]).PosDef :=
    A.add (.diagonal fun l => by rw [Finset.mem_range] at a b c; fin_cases l; /-> i j k : ℕ;  a : i < no 4;  b : j < no 4;  c : k < no 4  ⊢ 0 < ![ea 4 i, ea 4 j, ea 4 k] ((fun i => i) ⟨0, ⋯⟩) -/ exacts [e _ a, e _ b, e _ c])
  have m (a b c) : Am n 0+.diagonal ![a,b,c] = !![Numerics.A n 0 0 0+a,Numerics.A n 0 0 1,Numerics.A n 0 0 2;Numerics.A n 0 0 1,Numerics.A n 0 1 1+b,Numerics.A n 0 1 2;Numerics.A n 0 0 2,Numerics.A n 0 1 2,Numerics.A n 0 2 2+c] := by
    have s (i j : Fin 3) : Numerics.A n 0 i j = Numerics.A n 0 j i := A.1.apply j i
    ext i j; fin_cases i <;> fin_cases j <;> simp [Am, M3]; /-> ⊢ Numerics.A n 0 1 0 = Numerics.A n 0 0 1 -/ exacts [s 1 0, s 2 0, s 2 1]
  have f (x) : Ph (oa 4 0) (oa 4 1) x*gp n x = ∑ i ∈ Finset.range (no 4), ∑ j ∈ Finset.range (no 4), ∑ k ∈ Finset.range (no 4), pB n*(co 4 0 0 i*co 4 0 1 j-co 4 0 1 i*co 4 0 0 j)*co 4 0 0 k*G (Am n 0+.diagonal ![ea 4 i,ea 4 j,ea 4 k]) x := by
    simp only [Ph, sw_pr, SchwartzMap.sub_apply, pr_ap, oa, Ob, Os_ap e, pf, one_mul, gp_ap F h, mul_assoc]
    simp only [Finset.sum_mul]; simp only [Finset.mul_sum, ← Finset.sum_sub_distrib, Finset.sum_mul]
    iterate 3 refine Finset.sum_congr rfl fun _ _ => ?_
    --> x✝⁴ : x✝⁵ ∈ Finset.range (no 4);  x✝² : x✝³ ∈ Finset.range (no 4);  x✝ : x✝¹ ∈ Finset.range (no 4)
    --> ⊢ (co 4 0 0 x✝⁵ * g1 (ea 4 x✝⁵) (x 0) * (co 4 0 1 x✝³ * g1 (ea 4 x✝³) (x 1) * (co 4 0 0 x✝¹ * g1 (ea 4 x✝¹) (x 2))) - co 4 0 1 x✝⁵ * g1 (ea 4 x✝⁵) (x 0) * (co 4 0 0 x✝³ * g1 (ea 4 x✝³) (x 1) * (co 4 0 0 x✝¹ * g1 (ea 4 x✝¹) (x 2)))) * (pB n * G (Am n 0) x) = pB n * ((co 4 0 0 x✝⁵ * co 4 0 1 x✝³ - co 4 0 1 x✝⁵ * co 4 0 0 x✝³) * (co 4 0 0 x✝¹ * G (Am n 0 + Matrix.diagonal ![ea 4 x✝⁵, ea 4 x✝³, ea 4 x✝¹]) x))
    simp [G_add, G_diag, Fin.prod_univ_three]; /-> ⊢ … = pB n * (… * (co 4 0 0 x✝¹ * (G (Am n 0) x * (g1 (ea 4 x✝⁵) (x 0) * g1 (ea 4 x✝³) (x 1) * g1 (ea 4 x✝¹) (x 2))))) -/ ring
  constructor
  --> ⊢ (ip (Ph (oa 4 0) (oa 4 1))) (gp n) = xr 0 n
  · refine (hI _ _).eq ?_ f
    --> ⊢ HI (fun x => ∑ i ∈ Finset.range (no 4), ∑ j ∈ Finset.range (no 4), ∑ k ∈ Finset.range (no 4), pB n * (co 4 0 0 i * co 4 0 1 j - co 4 0 1 i * co 4 0 0 j) * co 4 0 0 k * G (Am n 0 + Matrix.diagonal ![ea 4 i, ea 4 j, ea 4 k]) x) (xr 0 n)
    simp only [xr, Numerics.cx, reduceIte, Finset.mul_sum]
    exact HI.sum fun i a => HI.sum fun j b => HI.sum fun k c => ((hG (p a b c)).mul _).cg (fun _ => rfl) (by rw [← (cx_ok (p a b c) (m _ _ _)).1, Z, pw, w32, Nsp]; ring)
  --> ⊢ (Vs (Ph (oa 4 0) (oa 4 1))) (gp n) = xr 1 n
  · refine (hVs _ _).eq ?_ fun _ => rfl
    --> ⊢ HI (fun x => (ir (x 1 - x 2) + ir (x 0 - x 2) + ir (x 0 - x 1)) * ((Ph (oa 4 0) (oa 4 1)) x * (gp n) x)) (xr 1 n)
    simp only [f, xr, Numerics.cx, Nat.reduceEqDiff, reduceIte, Finset.mul_sum]
    refine HI.sum fun i a => HI.sum fun j b => HI.sum fun k c => ?_
    --> i : ℕ;  a : i ∈ Finset.range (no 4);  j : ℕ;  b : j ∈ Finset.range (no 4);  k : ℕ
    --> c : k ∈ Finset.range (no 4)  ⊢ (long)
    obtain ⟨u,v⟩ := cx_ok (p a b c) (m _ _ _)
    exact (v.mul _).cg (fun _ => mul_left_comm _ _ _) (by rw [← u, Nsp]; ring)
lemma xs_ok (t) : ip (Xi t) (Ph (oa 4 0) (oa 4 1)) = xs 0 t ∧ Vs (Xi t) (Ph (oa 4 0) (oa 4 1)) = xs 1 t := by
  rw [ip_s, Vs_s, Xi_r ip_sw (Ph_sw _ _), Xi_r Vs_sw (Ph_sw _ _)]; unfold xs
  --> ⊢ 2 * ∑ j ∈ Finset.range N, cf t j * (ip (Ph (oa 4 0) (oa 4 1))) (gp j) = 2 * ∑ n ∈ Finset.range N, cf t n * xr 0 n ∧ 2 * ∑ j ∈ Finset.range N, cf t j * (Vs (Ph (oa 4 0) (oa 4 1))) (gp j) = 2 * ∑ n ∈ Finset.range N, cf t n * xr 1 n
  constructor <;> congr 1 <;> refine Finset.sum_congr rfl fun j m => ?_ <;> simp only [xr_ok F (Finset.mem_range.1 m)]
end
end FileJ
section FileM
open Numerics (ue ff uu tj c2 fs mus dl th DE qq xs N NX d4 qm qe r0 rK NL up gap vr)
def PP (g : ℕ) := Ph (oa g 0) (oa g 1)
lemma young {B : BF} (s : ∀ f g, B f g = B g f) (p : ∀ f, 0 ≤ B f f) {t : ℝ} (h : 0 < t) (c : ℝ) (f g) : 2*c*B f g ≤ t*B f f+c^2/t*B g g := by
  have := p (t • f-c • g); simp [s g f] at this; field_simp; /-> this : c * (t * (B f) g - c * (B g) g) ≤ t * (t * (B f) f - c * (B f) g)  ⊢ 2 * c * (B f) g * t ≤ t ^ 2 * (B f) f + c ^ 2 * (B g) g -/ linarith
lemma Vs_pos (f) : 0 ≤ Vs f f := add_nonneg (add_nonneg (Ve_pos 0 f) (Ve_pos 1 f)) (Ve_pos 2 f)
lemma bounds (F : Facts) : Numerics.E ≤ quantity ∧ quantity < Numerics.E+up := by
  have de : |DE| ≤ 28 := by rw [abs_of_nonneg F.2.2.2.2.2.2.2.2.2.2.2.2.2.1.2.1]; /-> ⊢ DE ≤ 28 -/ exact F.2.2.2.2.2.2.2.2.2.2.2.2.2.1.2.2
  have near {g} (h : g < 2) {D : ℝ} (d : |D| ≤ 28) (f) : |Wd D f (PP 2)-Wd D f (PP (g+3))| ≤ 1248*dl (g+3)*nm f := by
    have o (m) (l : m < 2) : 2-2*ip (oa 2 m) (oa (g+3) m) ≤ dl (g+3)^2 := by rw [ov_ok F (by omega)]; /-> ⊢ 2 - 2 * Numerics.ov (g + 3) m ≤ dl (g + 3) ^ 2 -/ exact F.2.2.2.2.2.2.1.2.1 g h m l
    exact Ph_near (gd_ok F (g := 0) (by omega) two_pos) (gd_ok F (g := 0) (by omega) one_lt_two) (gd_ok F (g := g+1) (by omega) two_pos) (gd_ok F (g := g+1) (by omega) one_lt_two) (dl0 F (by omega)) (o 0 two_pos) (o 1 one_lt_two) d f
  have n3 := near two_pos de; have n4 := @near 1 one_lt_two
  --> n3 : ∀ (f : S3), |((Wd DE) f) (PP 2) - ((Wd DE) f) (PP (0 + 3))| ≤ 1248 * dl (0 + 3) * nm f
  --> n4 : ∀ {D : ℝ}, |D| ≤ 28 → ∀ (f : S3), |((Wd D) f) (PP 2) - ((Wd D) f) (PP (1 + 3))| ≤ 1248 * dl (1 + 3) * nm f
  have h2 : 2 < 5 := by omega
  have re (m) (l : m < 2) : Res T (oa 2 m) (Numerics.oe 2 m) (dl 2) := by
    rw [← tkT F (g := 2) (by omega)]; refine res_ok F h2 _ _ ?_
    --> ⊢ Numerics.res 2 m (ol none) ≤ dl 2
    have := F.2.2.2.2.2.1 2 (by omega) m l; /-> this : Numerics.res 2 m (m / 2) ≤ dl 2 -/ rwa [show m/2 = 0 by omega] at this
  have R (g) : |qf T Numerics.E g (PP 2)-Wd DE g (PP 2)| ≤ 2*(3*dl 2)*nm g := Ph_res (re 0 two_pos) (re 1 one_lt_two) (dl0 F h2) (onb F h2).1 (onb F h2).2.1 rfl g
  have R4 (g) : |qf T Numerics.E g (PP 2)-Wd DE g (PP 4)| ≤ d4*nm g := by grw [abs_sub_le _ (Wd DE g (PP 2)), R, n4 de, d4]; /-> ⊢ 2 * (3 * dl 2) * nm g + 1248 * dl (1 + 3) * nm g ≤ (6 * dl 2 + 1248 * dl 4) * nm g -/ linarith
  have pn (g) (h : g < 5) : ip (PP g) (PP g) = 2 ∧ Vs (PP g) (PP g) = vr g := Ph_n F h
  have pm (g) (h : g < 5) : nm (PP g) ≤ 1.42 := by rw [nm, (pn g h).1, sqrt_le_iff]; /-> ⊢ 0 ≤ 1.42 ∧ 2 ≤ 1.42 ^ 2 -/ norm_num
  have x (t) : ip (Xi t) (PP 4) = xs 0 t ∧ Vs (Xi t) (PP 4) = xs 1 t := xs_ok F t
  have nx : ip (Xi 0) (Xi 0) = NX := qqN F 0
  have nx' : nm (Xi 0) = √NX := by rw [nm, nx]
  have d2 := dl0 F h2; have d3 := dl0 F (g := 3) (by omega)
  --> d2 : 0 ≤ dl 2;  d3 : 0 ≤ dl 3
  obtain ⟨ψ,hψ⟩ : ∃ ψ, ψ = PP 2+Xi 0 := ⟨_,rfl⟩
  have en : |qf T Numerics.E ψ ψ-qm| ≤ qe := by
    have a := R (PP 2); have b := n3 (PP 2); have c := n3 (PP 3); have d := R4 (Xi 0)
    --> a : |((qf T Numerics.E) (PP 2)) (PP 2) - ((Wd DE) (PP 2)) (PP 2)| ≤ 2 * (3 * dl 2) * nm (PP 2)
    --> b : |((Wd DE) (PP 2)) (PP 2) - ((Wd DE) (PP 2)) (PP (0 + 3))| ≤ 1248 * dl (0 + 3) * nm (PP 2)
    --> c : |((Wd DE) (PP 3)) (PP 2) - ((Wd DE) (PP 3)) (PP (0 + 3))| ≤ 1248 * dl (0 + 3) * nm (PP 3)
    --> d : |((qf T Numerics.E) (Xi 0)) (PP 2) - ((Wd DE) (Xi 0)) (PP 4)| ≤ d4 * nm (Xi 0)
    simp only [zero_add] at b c
    --> b : |((Wd DE) (PP 2)) (PP 2) - ((Wd DE) (PP 2)) (PP 3)| ≤ 1248 * dl 3 * nm (PP 2)
    --> c : |((Wd DE) (PP 3)) (PP 2) - ((Wd DE) (PP 3)) (PP 3)| ≤ 1248 * dl 3 * nm (PP 3)
    grw [pm 2 h2] at a b; grw [pm 3 (by omega)] at c
    --> a : |((qf T Numerics.E) (PP 2)) (PP 2) - ((Wd DE) (PP 2)) (PP 2)| ≤ 2 * (3 * dl 2) * 1.42
    --> b : |((Wd DE) (PP 2)) (PP 2) - ((Wd DE) (PP 2)) (PP 3)| ≤ 1248 * dl 3 * 1.42
    --> c : |((Wd DE) (PP 3)) (PP 2) - ((Wd DE) (PP 3)) (PP 3)| ≤ 1248 * dl 3 * 1.42
    have k (s : ℝ) (h : s^2 = 1) := ((((qqT F).sub ((hI (H (Xi 0)) (H (Xi 0))).mul (3*c2))).sub (HI.fs fun i => hK (kT.p.wt.ev i) (Xi 0) (Xi 0))).mul (2*s)).le ((qqU F 2 (by omega) (by omega)).add (qqU F 3 (by omega) (by omega))) fun p => by
      --> s : ℝ;  h : s ^ 2 = 1;  p : X 3
      --> ⊢ 2 * s * ((∑ a, Ex 1 (‖p a‖ ^ 2)) * (H (Xi 0)) p ^ 2 - 3 * c2 * ((H (Xi 0)) p * (H (Xi 0)) p) - ∑ i, T (p i) * ((H (Xi 0)) p * (H (Xi 0)) p)) ≤ (∑ a, uu 2 (‖p a‖ ^ 2)) * (H (Xi 0)) p ^ 2 + (∑ a, uu 3 (‖p a‖ ^ 2)) * (H (Xi 0)) p ^ 2
      have a (i) := approx' F (q := 1) (by omega) (p i) (H (Xi 0) p) (s*H (Xi 0) p)
      --> a : ∀ (i : Fin 3), 2 * ((c2 + ‖p i‖ ^ 2) ^ tj 1 * Ex 1 (‖p i‖ ^ 2) - c2 - T (p i)) * (H (Xi 0)) p * (s * (H (Xi 0)) p) ≤ uu (2 * 1) (‖p i‖ ^ 2) * (H (Xi 0)) p ^ 2 + uu (2 * 1 + 1) (‖p i‖ ^ 2) * (s * (H (Xi 0)) p) ^ 2
      simp only [tj, mul_pow, h, Nat.reduceEqDiff, reduceIte, Nat.reduceMul, Nat.reduceAdd] at a
      --> a : ∀ (i : Fin 3), 2 * ((c2 + ‖p i‖ ^ 2) ^ 0 * Ex 1 (‖p i‖ ^ 2) - c2 - T (p i)) * (H (Xi 0)) p * (s * (H (Xi 0)) p) ≤ uu 2 (‖p i‖ ^ 2) * (H (Xi 0)) p ^ 2 + uu 3 (‖p i‖ ^ 2) * (1 * (H (Xi 0)) p ^ 2)
      simp only [Fin.sum_univ_three]; /-> ⊢ 2 * s * ((Ex 1 (‖p 0‖ ^ 2) + Ex 1 (‖p 1‖ ^ 2) + Ex 1 (‖p 2‖ ^ 2)) * (H (Xi 0)) p ^ 2 - … - (T (p 0) * ((H (Xi 0)) p * (H (Xi 0)) p) + T (p 1) * ((H (Xi 0)) p * (H (Xi 0)) p) + T (p 2) * ((H (Xi 0)) p * (H (Xi 0)) p))) ≤ (uu 2 (‖p 0‖ ^ 2) + uu 2 (‖p 1‖ ^ 2) + uu 2 (‖p 2‖ ^ 2)) * (H (Xi 0)) p ^ 2 + (uu 3 (‖p 0‖ ^ 2) + uu 3 (‖p 1‖ ^ 2) + uu 3 (‖p 2‖ ^ 2)) * (H (Xi 0)) p ^ 2 -/ linarith [a 0, a 1, a 2]
    --> k : ∀ (s : ℝ), s ^ 2 = 1 → 2 * s * (qq 0 0 1 - 3 * c2 * (ip (H (Xi 0))) (H (Xi 0)) - ∑ i, ((Kf fun x => T (x i)) (Xi 0)) (Xi 0)) ≤ qq 0 0 2 + qq 0 0 3
    have k1 := k 1 (by simp); have k2 := k (-1) (by simp)
    --> k1 : 2 * 1 * (qq 0 0 1 - 3 * c2 * (ip (H (Xi 0))) (H (Xi 0)) - ∑ i, ((Kf fun x => T (x i)) (Xi 0)) (Xi 0)) ≤ qq 0 0 2 + qq 0 0 3
    --> k2 : 2 * -1 * (qq 0 0 1 - 3 * c2 * (ip (H (Xi 0))) (H (Xi 0)) - ∑ i, ((Kf fun x => T (x i)) (Xi 0)) (Xi 0)) ≤ qq 0 0 2 + qq 0 0 3
    have v := qqV F 0 26; push_cast at v
    --> v : (Vs (Xi 0)) (Xi 0) - 26 * ∑ i, ((Wf fun x => ir (x i)) (Xi 0)) (Xi 0) = qq 0 1 26
    simp only [H_ip, nx, nx', Wd_eq, x, pn 3 (by omega), ip_s (PP 3) (PP 2), Vs_s (PP 3) (PP 2), abs_le] at a b c d k1 k2
    --> a : -(2 * (3 * dl 2) * 1.42) ≤ ((qf T Numerics.E) (PP 2)) (PP 2) - ((Vs (PP 2)) (PP 2) - DE * (ip (PP 2)) (PP 2)) ∧ ((qf T Numerics.E) (PP 2)) (PP 2) - ((Vs (PP 2)) (PP 2) - DE * (ip (PP 2)) (PP 2)) ≤ 2 * (3 * dl 2) * 1.42
    --> b : -(1248 * dl 3 * 1.42) ≤ (Vs (PP 2)) (PP 2) - DE * (ip (PP 2)) (PP 2) - ((Vs (PP 2)) (PP 3) - DE * (ip (PP 2)) (PP 3)) ∧ (Vs (PP 2)) (PP 2) - DE * (ip (PP 2)) (PP 2) - ((Vs (PP 2)) (PP 3) - DE * (ip (PP 2)) (PP 3)) ≤ 1248 * dl 3 * 1.42
    --> c : -(1248 * dl 3 * 1.42) ≤ (Vs (PP 2)) (PP 3) - DE * (ip (PP 2)) (PP 3) - (vr 3 - DE * 2) ∧ (Vs (PP 2)) (PP 3) - DE * (ip (PP 2)) (PP 3) - (vr 3 - DE * 2) ≤ 1248 * dl 3 * 1.42
    --> d : -(d4 * √NX) ≤ ((qf T Numerics.E) (Xi 0)) (PP 2) - (xs 1 0 - DE * xs 0 0) ∧ ((qf T Numerics.E) (Xi 0)) (PP 2) - (xs 1 0 - DE * xs 0 0) ≤ d4 * √NX
    --> k1 : 2 * 1 * (qq 0 0 1 - 3 * c2 * NX - ∑ i, ((Kf fun x => T (x i)) (Xi 0)) (Xi 0)) ≤ qq 0 0 2 + qq 0 0 3
    --> k2 : 2 * -1 * (qq 0 0 1 - 3 * c2 * NX - ∑ i, ((Kf fun x => T (x i)) (Xi 0)) (Xi 0)) ≤ qq 0 0 2 + qq 0 0 3
    simp only [hψ, map_add, LinearMap.add_apply, qf_s _ _ (PP 2) (Xi 0), qf_eq _ _ (Xi 0) (Xi 0), Hs_eq, nx, qm, qe, abs_le]
    constructor <;> linarith
  have nl : NL ≤ ip ψ ψ := by
    have a := n4 (D := 0) (by simp) (Xi 0); have b := n4 (D := 28) (by simp) (Xi 0)
    --> a : |((Wd 0) (Xi 0)) (PP 2) - ((Wd 0) (Xi 0)) (PP (1 + 3))| ≤ 1248 * dl (1 + 3) * nm (Xi 0)
    --> b : |((Wd 28) (Xi 0)) (PP 2) - ((Wd 28) (Xi 0)) (PP (1 + 3))| ≤ 1248 * dl (1 + 3) * nm (Xi 0)
    simp only [Nat.reduceAdd, Wd_eq, x, nx', abs_le] at a b
    --> a : -(1248 * dl 4 * √NX) ≤ (Vs (Xi 0)) (PP 2) - 0 * (ip (Xi 0)) (PP 2) - (xs 1 0 - 0 * xs 0 0) ∧ (Vs (Xi 0)) (PP 2) - 0 * (ip (Xi 0)) (PP 2) - (xs 1 0 - 0 * xs 0 0) ≤ 1248 * dl 4 * √NX
    --> b : -(1248 * dl 4 * √NX) ≤ (Vs (Xi 0)) (PP 2) - 28 * (ip (Xi 0)) (PP 2) - (xs 1 0 - 28 * xs 0 0) ∧ (Vs (Xi 0)) (PP 2) - 28 * (ip (Xi 0)) (PP 2) - (xs 1 0 - 28 * xs 0 0) ≤ 1248 * dl 4 * √NX
    simp only [hψ, map_add, LinearMap.add_apply, ip_s (PP 2) (Xi 0), pn 2 h2, NL]; /-> ⊢ 2 + 2 * xs 0 0 - 200 * dl 4 * √NX ≤ 2 + (ip (Xi 0)) (PP 2) + ((ip (Xi 0)) (PP 2) + (ip (Xi 0)) (Xi 0)) -/ linarith [ip_pos (Xi 0), mul_nonneg (dl0 F (g := 4) (by omega)) (sqrt_nonneg NX)]
  obtain ⟨f1,f2,f3,f4⟩ := F.2.2.2.2.2.2.2.2.2.2.2.2.2.2.1; obtain ⟨e1,e2⟩ := abs_le.1 en
  --> f1 : r0 + rK ≤ qm - qe;  f2 : qm + qe < up * NL;  f3 : 0 < up;  f4 : up ≤ gap
  --> e1 : -qe ≤ ((qf T Numerics.E) ψ) ψ - qm;  e2 : ((qf T Numerics.E) ψ) ψ - qm ≤ qe
  have u : qf T Numerics.E ψ ψ < up*ip ψ ψ := by grw [← nl]; /-> ⊢ ((qf T Numerics.E) ψ) ψ < up * NL -/ linarith
  have s : sw ψ = -ψ := by rw [hψ, map_add, Xi_sw, PP, Ph_sw, neg_add]
  refine finish (sectors kT (odd_ok F) (temple (y := pr (fi 1 0) (fi 1 1) (fi 1 0)) (r := r0+rK) s (fun k => ?_) u (by linarith) fun g a r z => ?_)) s (by rw [qf_eq] at u ⊢; /-> u : ((Hs T) ψ) ψ + (Vs ψ) ψ - Numerics.E * (ip ψ) ψ < up * (ip ψ) ψ  ⊢ ((Hs T) ψ) ψ + (Vs ψ) ψ - (Numerics.E + up) * (ip ψ) ψ < 0 -/ linarith)
  --> k : Fin 3  ⊢ (rf k) ψ = ψ
  · rw [hψ, map_add, Xi_rf F]; congr 1; ext x; /-> x : X 3  ⊢ ((rf k) (PP 2)) x = (PP 2) x -/ simp [rf, PP, Ph, pr_ap, oa, Ob_rf F h2]
  --> g : S3;  a : sw g = -g;  r : ∀ (k : Fin 3), (rf k) g = g
  --> z : (ip g) (pr (fi 1 0) (fi 1 1) (fi 1 0)) = 0
  --> ⊢ up * (ip g) g ≤ ((qf T Numerics.E) g) g ∧ 0 ≤ ((qf T Numerics.E) g) g ∧ -2 * ((qf T Numerics.E) g) ψ ≤ ((qf T Numerics.E) g) g + (r0 + rK)
  obtain ⟨b,B,co⟩ := even_ok F a r z
  --> b : ℝ;  B : HI (fun p => (∑ i, ff 4 (‖p i‖ ^ 2)) * ((H g) p * (H g) p)) b
  --> co : fs * b + gap * (ip g) g + th * (Vs g) g ≤ ((qf T Numerics.E) g) g
  have b0 := B.pos fun p => mul_nonneg (Finset.sum_nonneg fun _ _ => ff0 F (by omega) (sq_nonneg _)) (mul_self_nonneg _)
  --> b0 : 0 ≤ b
  obtain ⟨m,t,-⟩ := F.2.2.2.2.2.2.2.2.2.2.1
  --> m : ∀ k < 3, 0 < mus k;  t : 0 < th
  have l : up*ip g g ≤ qf T Numerics.E g g := by linarith [mul_le_mul_of_nonneg_right f4 (ip_pos g), mul_nonneg t.le (Vs_pos g), mul_le_mul_of_nonneg_right (fs1 F) b0]
  refine ⟨l, (mul_nonneg f3.le (ip_pos g)).trans l, ?_⟩
  --> ⊢ -2 * ((qf T Numerics.E) g) ψ ≤ ((qf T Numerics.E) g) g + (r0 + rK)
  have A := ((resid F a).mul (-2)).le ((((B.mul fs).add ((hI (H g) (H g)).mul (mus 2+3*ue 4 0))).add (rK_ok F)).add (qqU F 5 (by omega) (by omega))) fun p => by
    --> p : X 3
    --> ⊢ -2 * ((H g) p * (∑ j ∈ Finset.range N, (Rr j 0 p - Rr j 1 p) - (∑ a, (Ex 2 (‖p a‖ ^ 2) - c2 - T (p a))) * (H (Xi 0)) p)) ≤ fs * ((∑ i, ff 4 (‖p i‖ ^ 2)) * ((H g) p * (H g) p)) + (mus 2 + 3 * ue 4 0) * ((H g) p * (H g) p) + Kk p * (∑ j ∈ Finset.range N, (Rr j 0 p - Rr j 1 p)) ^ 2 + (∑ a, uu 5 (‖p a‖ ^ 2)) * (H (Xi 0)) p ^ 2
    have a (i) := approx' F (q := 2) (by omega) (p i) (H g p) (H (Xi 0) p)
    --> a : ∀ (i : Fin 3), 2 * ((c2 + ‖p i‖ ^ 2) ^ tj 2 * Ex 2 (‖p i‖ ^ 2) - c2 - T (p i)) * (H g) p * (H (Xi 0)) p ≤ uu (2 * 2) (‖p i‖ ^ 2) * (H g) p ^ 2 + uu (2 * 2 + 1) (‖p i‖ ^ 2) * (H (Xi 0)) p ^ 2
    have k := Kk_ok F p (H g p) (-∑ j ∈ Finset.range N, (Rr j 0 p-Rr j 1 p))
    --> k : 2 * (H g) p * -∑ j ∈ Finset.range N, (Rr j 0 p - Rr j 1 p) ≤ (mus 2 + (fs - 1) * ∑ i, ff 4 (‖p i‖ ^ 2)) * (H g) p ^ 2 + Kk p * (-∑ j ∈ Finset.range N, (Rr j 0 p - Rr j 1 p)) ^ 2
    simp only [tj, Nat.reduceEqDiff, reduceIte, Nat.reduceMul, Nat.reduceAdd, show ∀ x : ℝ, uu 4 x = ue 4 0+ue 4 1*x+ue 4 2*x^2+ff 4 x from fun _ => rfl, F.2.2.2.1.2.2] at a
    --> a : ∀ (i : Fin 3), 2 * ((c2 + ‖p i‖ ^ 2) ^ 0 * Ex 2 (‖p i‖ ^ 2) - c2 - T (p i)) * (H g) p * (H (Xi 0)) p ≤ (ue 4 0 + 0 * ‖p i‖ ^ 2 + 0 * (‖p i‖ ^ 2) ^ 2 + ff 4 (‖p i‖ ^ 2)) * (H g) p ^ 2 + uu 5 (‖p i‖ ^ 2) * (H (Xi 0)) p ^ 2
    simp only [Fin.sum_univ_three] at k ⊢; linarith [a 0, a 1, a 2]
  --> A : -2 * (((qf T Numerics.E) g) (Xi 0) + ((Wd DE) g) (Xi 1)) ≤ fs * b + (mus 2 + 3 * ue 4 0) * (ip (H g)) (H g) + rK + qq 0 0 5
  have y1 := young Vs_s Vs_pos t (-1) g (PP 4-Xi 1)
  --> y1 : 2 * -1 * (Vs g) (PP 4 - Xi 1) ≤ th * (Vs g) g + (-1) ^ 2 / th * (Vs (PP 4 - Xi 1)) (PP 4 - Xi 1)
  have y2 := young ip_s ip_pos (m 1 (by omega)) DE g (PP 4-Xi 1)
  --> y2 : 2 * DE * (ip g) (PP 4 - Xi 1) ≤ mus 1 * (ip g) g + DE ^ 2 / mus 1 * (ip (PP 4 - Xi 1)) (PP 4 - Xi 1)
  have y3 : 2*d4*nm g ≤ mus 0*ip g g+d4^2/mus 0 := by have := m 0 (by omega); rw [← nm_sq]; field_simp; /-> this : 0 < mus 0  ⊢ 2 * d4 * nm g * mus 0 ≤ nm g ^ 2 * mus 0 ^ 2 + d4 ^ 2 -/ linarith [sq_nonneg (mus 0*nm g-d4)]
  have y4 := (abs_le.1 (R4 g)).1
  --> y4 : -(d4 * nm g) ≤ ((qf T Numerics.E) g) (PP 2) - ((Wd DE) g) (PP 4)
  have v : Vs (Xi 1) (Xi 1) = qq 1 1 0 := by simpa using qqV F 1 0
  simp only [map_sub, LinearMap.sub_apply, ip_s (PP 4) (Xi 1), Vs_s (PP 4) (Xi 1), x, pn 4 (by omega), v, qqN F, Wd_eq, H_ip, gap] at y1 y2 y4 A co
  --> co : fs * b + (mus 0 + mus 1 + mus 2 + 3 * ue 4 0) * (ip g) g + th * (Vs g) g ≤ ((qf T Numerics.E) g) g
  --> y4 : -(d4 * nm g) ≤ ((qf T Numerics.E) g) (PP 2) - ((Vs g) (PP 4) - DE * (ip g) (PP 4))
  --> y1 : 2 * -1 * ((Vs g) (PP 4) - (Vs g) (Xi 1)) ≤ th * (Vs g) g + (-1) ^ 2 / th * (vr 4 - xs 1 1 - (xs 1 1 - qq 1 1 0))
  --> y2 : 2 * DE * ((ip g) (PP 4) - (ip g) (Xi 1)) ≤ mus 1 * (ip g) g + DE ^ 2 / mus 1 * (2 - xs 0 1 - (xs 0 1 - qq 1 0 0))
  --> A : -2 * (((qf T Numerics.E) g) (Xi 0) + ((Vs g) (Xi 1) - DE * (ip g) (Xi 1))) ≤ fs * b + (mus 2 + 3 * ue 4 0) * (ip g) g + rK + qq 0 0 5
  rw [hψ, map_add, r0]; /-> ⊢ -2 * (((qf T Numerics.E) g) (PP 2) + ((qf T Numerics.E) g) (Xi 0)) ≤ ((qf T Numerics.E) g) g + (d4 ^ 2 / mus 0 + (vr 4 - 2 * xs 1 1 + qq 1 1 0) / th + DE ^ 2 / mus 1 * (2 - 2 * xs 0 1 + qq 1 0 0) + qq 0 0 5 + rK) -/ linear_combination A+y1+y2+y3+2*y4+co
end FileM
end Fe
end
theorem main : Facts → Claim (-762.6709079) ∧ ¬Claim (-762.670902385) := fun F =>
  have h := F.2.2.2.2.2.2.2.2.2.2.2.2.2.2.2.1
  ⟨h.1.trans (Fe.bounds F).1, ((Fe.bounds F).2.trans_le h.2).not_ge⟩
```
